# Hydrogen near a metal surface: bounds proved in Lean

## Problem

I want a rigorous lower bound on the energy of a hydrogen atom 3.5 bohr from a perfect metal, relative to that of a free atom. The metal fills the half-space z < 0, and the electron can't enter it. The proton is fixed at the height d = 3.5, and each charge has an image of the opposite sign. So in atomic units H = -∇²/2 - 1/r + 1/r' - 1/(4z) - 1/(4d), where r and r' are the electron's distances from the proton and from the proton's image. The quantity is its lowest energy plus 1/2. Far away that is the van der Waals attraction -1/(4d³), while close up the wall repels, which makes this the simplest model of physisorption. The known value, from my own variational calculation, is -0.0042644418 hartree.

For this problem, please use Barta's inequality, by which the energy is at least the lowest local energy Hφ/φ of any positive function φ, and give the tightest bound that it can give.

## Result

The exact value is -0.00426444179322457355692449395407144591622303446293173091931016157366815098654… The proved lower and upper bounds agree to 2100 decimal places. The bounds differ by 1.3e-2098 of the size of the lower one. The known value quoted above is only approximate. The proof may go beyond the method asked for, which alone could give a much weaker bound.

## The claim in Lean 4

```lean
import Mathlib

open MeasureTheory

abbrev Space := EuclideanSpace ℝ (Fin 3)

/-- The distance of the proton from the metal. -/
noncomputable def height : ℝ := 3.5

/-- The Coulomb energy of the proton, an electron at `r` and their images. -/
noncomputable def potential (r : Space) : ℝ :=
  1 / ‖r + !₂[0, 0, height]‖ - 1 / ‖r - !₂[0, 0, height]‖ - 1 / (4 * r 2) - 1 / (4 * height)

noncomputable def kinetic (ψ : Space → ℝ) (r : Space) : ℝ :=
  ∑ k, fderiv ℝ ψ r (EuclideanSpace.single k 1) ^ 2 / 2

/-- Every state outside the metal has at least the energy of a free atom, plus `bound`. -/
def Claim (bound : ℝ) : Prop :=
  ∀ ψ : Space → ℝ, ContDiff ℝ (⊤ : ℕ∞) ψ → HasCompactSupport ψ → (∀ r ∈ tsupport ψ, 0 < r 2) →
    (bound - 1 / 2) * ∫ r, ψ r ^ 2 ≤ ∫ r, (kinetic ψ r + potential r * ψ r ^ 2)
```

## Numerical facts

These assertions were checked in ball arithmetic. The proof assumes them, as the proposition `Facts` about exact real numbers, with their definitions in the namespace `Numerics`. A body of `...` stands for an array in the certificate.

```python
bits = 8704

# The trial function is eta exp(beta xi) sum coef(j, k) Q_j(u) Q_k(eta), where xi and eta are prolate spheroidal
# coordinates, u = (a + 1) / (xi + a), and Q_n is the Jacobi polynomial of weight x on [0, 1] with Q_n(1) = 1.
# It nearly solves the Schroedinger equation at the energy -P / (2 d^2) - 1 / (4 d), where the height is d = dn / dd.
dn = real(7)
dd = real(2)
def a() -> Real: ...
def beta() -> Real: ...
def n() -> Nat: ...
def m() -> Nat: ...
def Pdigit(i: Nat) -> Nat: ...
b = a() + 1
P = sum(Pdigit(i) / real(4294967296) ** i for i in range(234))

# ---- Part 1. The Hamiltonian's banded matrices. Their rows are scaled to make them short, exact numbers. ----

def lo(i: Nat) -> Real:
    return real(i * (2 * i + 3))
def mid(i: Nat) -> Real:
    return real(4 * (i + 1) * (i + 1))
def hi(i: Nat) -> Real:
    return real((i + 2) * (2 * i + 1))
def den(i: Nat) -> Real:
    return real(2 * (2 * i + 1) * (2 * i + 3))

# s times the coefficient of Q_j in x^r Q_i, and in x^r x (1 - x) Q_i'. Each N is a further factor xi u = b - a u.
def X(r: Nat, s: Real, j: Nat, i: Nat) -> Real:
    return 0 if i + r < j or j + r < i else s if r == 0 else (lo(i) * X(r - 1, s, j, i - 1) + mid(i) * X(r - 1, s, j, i) + hi(i) * X(r - 1, s, j, i + 1)) / den(i)
def D(r: Nat, s: Real, j: Nat, i: Nat) -> Real:
    return ((real(i) + 2) * lo(i) * (X(r, s, j, i - 1) - X(r, s, j, i)) + i * hi(i) * (X(r, s, j, i) - X(r, s, j, i + 1))) / den(i)
def NX(r: Nat, s: Real, j: Nat, i: Nat) -> Real:
    return b * X(r, s, j, i) - a() * X(r + 1, s, j, i)
def NNX(r: Nat, s: Real, j: Nat, i: Nat) -> Real:
    return b * NX(r, s, j, i) - a() * NX(r + 1, s, j, i)
def NNN(s: Real, j: Nat, i: Nat) -> Real:
    return b * NNX(0, s, j, i) - a() * NNX(1, s, j, i)
def radial(s: Real, j: Nat, i: Nat) -> Real:
    @table(6)
    def x(r: Nat) -> Real:
        return X(r, s, j, i)
    @table(5)
    def y(r: Nat) -> Real:
        return D(r, s, j, i)
    def nx(r: Nat) -> Real:
        return b * x(r) - a() * x(r + 1)
    def nnx(r: Nat) -> Real:
        return b * nx(r) - a() * nx(r + 1)
    def ny(r: Nat) -> Real:
        return b * y(r) - a() * y(r + 1)
    def mny(r: Nat) -> Real:
        return b * ny(r) + (1 - a()) * ny(r + 1)
    return dd * (i * (real(i) + 2) * (nnx(3) + nx(4)) + 2 * mny(2) + (a() - 1) * ny(3) + 2 * b * beta() * (mny(1) - nnx(1))
                 - b * beta() ** 2 * (b * nnx(0) - a() * nnx(1) - nx(2)))
def angular(s: Real, k: Nat, i: Nat) -> Real:
    return b * (dd * (i * (real(i) + 2) * (X(0, s, k, i) + X(1, s, k, i)) - D(0, s, k, i) + 2 * X(1, s, k, i)) - 4 * dn * X(2, s, k, i))

def odd(i: Nat) -> Real:
    return real(2 * i + 1)
@table(n() + 5 + m())
def scale(j: Nat) -> Real:
    return odd(j - 2) * odd(j - 1) * odd(j) * odd(j + 1) * odd(j + 2) * odd(j + 3)
@table(n() + 5)
def extra(j: Nat) -> Real:
    return odd(j - 4) * odd(j - 3) * odd(j + 4) * odd(j + 5)

@table(n() + 5, 11)
def FA(j: Nat, o: Nat) -> Real:
    return 0 if j + o < 5 else radial(scale(j) * extra(j), j, j + o - 5)
def power(q: Nat, s: Real, j: Nat, i: Nat) -> Real:
    return X(3, s, j, i) if q == 0 else NX(2, s, j, i) if q == 1 else NNX(1, s, j, i) if q == 2 else b * dd * NNN(s, j, i)
@table(n() + 5, 4, 7)
def FM(j: Nat, q: Nat, o: Nat) -> Real:
    return 0 if j + o < 3 else power(q, scale(j), j, j + o - 3)
@table(m() + 3, 1)
def G0(k: Nat, o: Nat) -> Real:
    return 0 if k + o < 0 else -b * dn / 2 * X(0, scale(k), k, k + o - 0)
@table(m() + 3, 3)
def G1(k: Nat, o: Nat) -> Real:
    return 0 if k + o < 1 else X(1, scale(k), k, k + o - 1)
@table(m() + 3, 5)
def G2(k: Nat, o: Nat) -> Real:
    return 0 if k + o < 2 else b * dn / 2 * X(2, scale(k), k, k + o - 2)
@table(m() + 3, 7)
def G3(k: Nat, o: Nat) -> Real:
    return 0 if k + o < 3 else -b * dd * X(3, scale(k), k, k + o - 3)
@table(m() + 3, 5)
def GK(k: Nat, o: Nat) -> Real:
    return 0 if k + o < 2 else angular(scale(k), k, k + o - 2)

# Adding and subtracting big(l) changes nothing, but lets the checker keep only 16 l bits after the point.
@table(552)
def big(l: Nat) -> Real:
    return 0.75 * real(2) ** (8704 - 16 * l)
@table(552)
def Pcut(l: Nat) -> Real:
    return P + big(l) - big(l)

# ---- Part 2. Unpacking the coefficients. ----
# Each coefficient is predicted from the Schroedinger equation, and the data supply a correction of a few bits.

def extent(j: Nat) -> Nat: ...
def magnitude(j: Nat, k: Nat) -> Nat: ...
def guard(j: Nat, k: Nat) -> Nat: ...
def kind(j: Nat, k: Nat) -> Nat: ...
def word(i: Nat) -> Nat: ...
def symbol(c: Nat, i: Nat) -> Nat: ...
def cumulative(c: Nat, i: Nat) -> Nat: ...
def seed() -> Nat: ...

# The last words of the code, which don't fit in data.npz, are written out here, three to each chunk of 48 bits.
def search(y: Real, least: Nat, jump: Nat) -> Nat:
    return least if jump == 0 else search(y, least if y < least + jump else least + jump, jump // 2)
def literal0(t: Nat) -> Real:
    return 0x0000000000000000000000…(2162 characters)
def literal(t: Nat) -> Real:
    return literal0(t % 32)
@table(180)
def remainder(i: Nat) -> Real:
    return (literal(i // 180) * 0.5 ** (48 * (180 - 1)) if i % 180 == 0
            else (remainder(i - 1) - search(remainder(i - 1), 0, 2 ** 47)) * 2 ** 48)
@table(180)
def chunk(i: Nat) -> Nat:
    return search(remainder(i), 0, 2 ** 47)
def code(i: Nat) -> Nat:
    return word(i) if i < 9316241 else chunk((i - 9316241) // 3) // 65536 ** (2 - (i - 9316241) % 3) % 65536

# The corrections are coded by an asymmetric numeral system. A state is 2^24 times its value, plus its position.
def refill(x: Nat, i: Nat) -> Nat:
    return (x * 65536 + code(i)) * 16777216 + i + 1 if x < 16777216 else x * 16777216 + i
def tile(j: Nat, k: Nat) -> Nat:
    return kind(min(j, 31 + j // 32), k // 64)
def model(c: Nat) -> Nat:
    return c if c < 16 else 12 + c % 4
def afterHigh(s: Nat, c: Nat) -> Nat:
    slot = s // 16777216 % 65536
    y = symbol(c, slot)
    return refill((cumulative(c, y + 1) - cumulative(c, y)) * (s // 1099511627776) + slot - cumulative(c, y), s % 16777216)
def afterLow(s: Nat, w: Nat) -> Nat:
    return s if w == 0 else afterLow(refill(s // 33554432, s % 16777216), w - 1)
def low(s: Nat, w: Nat) -> Nat:
    return 0 if w == 0 else s // 16777216 % 2 + 2 * low(afterLow(s, 1), w - 1)
def after(s: Nat, j: Nat, k: Nat) -> Nat:
    return afterLow(afterHigh(s, model(tile(j, k))), tile(j, k) // 4 - 3) if k < extent(j) else s
@table(n() * m())
def state(i: Nat) -> Nat:
    return seed() if i == 0 else after(state(i - 1), (i - 1) // m() + 1, (i - 1) % m())
def correction(j: Nat, k: Nat) -> Real:
    c = tile(j, k)
    s = state((j - 1) * m() + k)
    w = c // 4 - 3
    return real(256 * (symbol(model(c), s // 16777216 % 65536) * 2 ** w + low(afterHigh(s, model(c)), w))) - 256 * (257 * 2 ** w // 2)

# With C(k) = (-1)^k coef(j, k), W(k) = (C(k) - C(k + 1)) / (2 k + 3) and Z(k) = W(k) - W(k + 1), we store every Z, which is
# a coefficient of eta times the function, and every eighth C and W. Equation (j + 5, k + 1) then determines Z(j, k).
@table(m(), 5, 7)
def signed(k: Nat, q: Nat, o: Nat) -> Real:
    one = G1(k + 1, o - 2) if 2 <= o and o < 5 else 0
    second = G2(k + 1, o - 1) if 1 <= o and o < 6 else 0
    value = (a() * one if q == 0 else b * second if q == 1 else a() * (G3(k + 1, o) + a() ** 2 * b * dd * one) if q == 3
             else (a() * GK(k + 1, o - 1) - second if 1 <= o and o < 6 else 0) if q == 2 else a() * G0(k + 1, 0) if o == 3 else 0)
    return value if o % 2 == 1 else -value
def green(k: Real, anchor: Nat, o: Nat, l: Nat) -> Real:
    return (1 if l == 8 else (k + anchor - 2) ** 2 - (k + o - 1) ** 2 if l == 7
            else ((k + l - 1) ** 2 - (k + o - 1) ** 2) * ((real(1) if o < l else 0) - (real(1) if anchor <= l else 0)))
def common(k: Nat) -> Real:
    return 1 if k < 2 else odd(k - 1) * odd(k + 4)
# These multiply Z(k + l - 3) for l < 7, and then the nearest stored W and C.
@table(m(), 5, 9)
def H(k: Nat, q: Nat, l: Nat) -> Real:
    return sum(signed(k, q, o) * green(k, 7 - (k + 4) % 8 if q == 2 or q == 4 else 0, o, l) for o in range(7)) / common(k)
@table(m(), 7)
def HM(k: Nat, l: Nat) -> Real:
    return H(k, 2, l + 2) - a() * H(k, 4, l + 2) if l < 3 else H(k, 1, l - 1) - a() * b * H(k, 4, l - 1) if l < 6 else H(k, 4, 2) + H(k, 4, 4)
@table(n(), 14)
def FU(j: Nat, o: Nat) -> Real:
    s = scale(j + 5)
    i = j + 3 + o % 5
    return (X(2, s / odd(j + 3) / odd(j + 8), j + 5, i) if o < 5 else odd(j + 3) * odd(j + 8) if o == 10 else b * b * X(1, s, j + 5, i) if 10 < o
            else b * b * dd * (b * b * X(0, s, j + 5, i) - 3 * a() * b * X(1, s, j + 5, i) + 2 * a() ** 2 * X(2, s, j + 5, i)))

# In each strip, z and w are xi u^3 and u^2 times a column of Z.
# The sums are split into short functions, because many live temporaries slow the allocator down.
def FC(e: Nat, k: Nat, l: Nat, o: Nat) -> Real:
    return H(k, 2, l) * FM(e, 1, o) + H(k, 4, l) * FM(e, 2, o)
def two(f: Real, x: Real, g: Real, y: Real) -> Real:
    return f * x + g * y
def more(x: Real, f: Real, y: Real) -> Real:
    return x + f * y
def step(j: Nat, k: Nat, z0: Real, z1: Real, z2: Real, outer: Real, rest: Real, kinetic: Real) -> Real:
    g = guard(j // 4, k // 128)
    def volume() -> Real:
        return more(outer + two(H(k, 3, 2), z0, H(k, 3, 3), z1), H(k, 3, 4), z2)
    def inner() -> Real:
        return two(HM(k, 0), z0, HM(k, 1), z1) + two(HM(k, 2), z2, Pcut(magnitude(j // 32, k // 32) + g + 1), volume()) + rest
    lead = H(k, 0, 3) * FA(j + 5, 0)
    return (lead * correction(j, k) - two(H(k, 0, 3) * odd(k + 1), kinetic, extra(j + 5) * odd(k + 1), inner())) / (lead * odd(k + 1)) + big(g) - big(g)

# Rounding to an integer, by comparisons, stops the growth of the balls' radii between strips.
@table(552)
def up(l: Nat) -> Real:
    return real(2) ** (63 * l)
@table(552)
def down(l: Nat) -> Real:
    return 1 / up(l)
shifted = big(4) - 4611686018427387904.5
def leading(x: Real, l: Nat) -> Real:
    y = x * down(l) + big(4) - shifted
    return 0 if 4611686018427387904 < y and y < 4611686018427387905 else (real(search(y, 0, 4611686018427387904)) - 4611686018427387904) * up(l)
def nearest(x: Real, l: Nat) -> Real:
    top = leading(x, l)
    return top if l == 0 else top + nearest(x - top, l - 1)

# A strip's table has a line of h entries for each j, downwards, of which the first ten are the last strip's, rounded.
# A line has Z for k = 8 g .. -2, then (W, C) for k = 8 g, .., 8, 0, then the true Z(-1), and perhaps the next line's z.
def S0(o: Nat, k: Nat) -> Real:
    return 0
@table(284355)
def T0(i: Nat) -> Real:
    g = 35
    h = 639
    def times(v: Real, x: Nat) -> Real:
        return 0 if i == 0 else v * T0(i - 1 - x)
    def pair(u: Real, v: Real, x: Nat) -> Real:
        return times(u, x) + times(v, x + h)
    p = i % h
    j = 15568 - i // h
    k = 8 * g - p
    e = j + 5
    def zz(r: Nat, x: Nat) -> Real:
        return pair(FM(r, 1, 0), FM(r, 1, 1), x) + pair(FM(r, 1, 2), FM(r, 1, 3), x + 2 * h) + pair(FM(r, 1, 4), FM(r, 1, 5), x + 4 * h) + times(FM(r, 1, 6), x + 6 * h)
    def z(l: Nat) -> Real:
        return times(1, 8 * g + l) if h == 18 * g + 9 else zz(e, l + (2 * h - 2 * g - 7 if k + l == 1 else 2 * h - 3))
    def w(o: Nat, l: Nat) -> Real:
        x = l + (3 * h - 2 * g - 7 if k + l == 1 else 3 * h - 3)
        return pair(FU(j, o), FU(j, o + 1), x) + pair(FU(j, o + 2), FU(j, o + 3), x + 2 * h) + times(FU(j, o + 4), x + 4 * h)
    def column(l: Nat, x: Nat) -> Real:
        def f(o: Nat) -> Real:
            return pair(FC(e, k, l, o), FC(e, k, l, o + 1), x + o * h)
        return f(0) + f(2) + f(4) + times(FC(e, k, l, 6), x + 6 * h)
    def anchored(x: Nat) -> Real:
        return column(7, x) + column(8, x - 1)
    def image() -> Real:
        return more(two(HM(k, 3), w(0, 1), HM(k, 4), w(0, 2)), HM(k, 5), w(0, 3))
    def rest0() -> Real:
        return more(anchored(2 * ((k + 4) // 8) + (2 * h - 2 * g - 4) - k), FU(j, 10), image())
    def rest1(x: Nat) -> Real:
        return rest0() if (k + 1) % 8 < 2 else more(rest0(), HM(k, 6), pair(FU(j, 11), FU(j, 12), x) + times(FU(j, 13), x + 2 * h))
    def rest2(t: Nat) -> Real:
        return rest1(4 * h - 2 + 2 * t) if (k + 2) % 8 < 4 else rest1(4 * h - 2 + 2 * t) + column(1 + 4 * t, 2 * h - 3 + 4 * t)
    def rest3(t: Nat) -> Real:
        return rest2(t) if (k + 3) % 8 < 6 else rest2(t) + column(6 * t, 2 * h - 4 + 6 * t)
    def outer() -> Real:
        return more(two(H(k, 3, 1), z(0), H(k, 3, 5), z(4)), H(k, 0, 3), w(5, 2))
    def kinetic(o: Nat, x: Nat) -> Real:
        return pair(FA(e, o), FA(e, o + 1), x) + pair(FA(e, o + 2), FA(e, o + 3), x + 2 * h) + times(FA(e, o + 4), x + 4 * h)
    def sparse(t: Nat, c: Nat) -> Real:
        def f(l: Nat) -> Real:
            return times(1 if c == 0 else (l + 1) * (16 * (g - t) + l + 3), p + l - 8 * t - 1)
        def ff(l: Nat) -> Real:
            return f(l) + f(l + 1) + f(l + 2) + f(l + 3)
        return times(-1, 0) - times(1, 1) if g < t else times(1, 1) + times(16 * c * (8 * (g - t) + 5), 2) + ff(0) + ff(4)
    return ((0 if i < 9 * h else zz(j + 4, h + (8 * g + 1 if p == 18 * g + 7 else 10 * g + 5))) if 10 * g + 5 < p
            else sparse((p - (8 * g + 3)) // 2, (p + 1) % 2) if 8 * g + 4 < p else 0 if 8 * g < p else S0(i // h, k) if i < 10 * h
            else 0 if extent(j) <= k else step(j, k, z(1), z(2), z(3), outer(), rest3(k % 8 // 4), kinetic(1, h - 1) + kinetic(6, 6 * h - 1)))

@table(10, 280)
def R1(o: Nat, k: Nat) -> Real:
    return nearest(16777216 * T0((o + 435) * 639 + 280 - k), (16 * magnitude(472, k // 32) + 30) // 63) / 16777216
def S1(o: Nat, k: Nat) -> Real:
    return R1(o, k) if k < 280 else 0
# Left out here: 3451 repetitive lines, which define T1, R2, S2, T2, R3, S3, T3, R4, S4, T4, R5, S5 and more.

def stored(s: Nat, f: Real, i: Nat) -> Real:
    return f * ((((((T0(i) if s < 1 else T1(i)) if s < 2 else (T2(i) if s < 3 else T3(i))) if s < 4 else ((T4(i) if s < 5 else T5(i)) if s < 6 else (T6(i) if s < 7 else T7(i)))) if s < 8 else (((T8(i) if s < 9 else T9(i)) if s < 10 else (T10(i) if s < 11 else T11(i))) if s < 12 else ((T12(i) if s < 13 else T13(i)) if s < 14 else (T14(i) if s < 15 else T15(i))))) if s < 16 else ((((T16(i) if s < 17 else T17(i)) if s < 18 else (T18(i) if s < 19 else T19(i))) if s < 20 else ((T20(i) if s < 21 else T21(i)) if s < 22 else (T22(i) if s < 23 else T23(i)))) if s < 24 else (((T24(i) if s < 25 else T25(i)) if s < 26 else (T26(i) if s < 27 else T27(i))) if s < 28 else ((T28(i) if s < 29 else T29(i)) if s < 30 else (T30(i) if s < 31 else T31(i)))))) if s < 32 else (((((T32(i) if s < 33 else T33(i)) if s < 34 else (T34(i) if s < 35 else T35(i))) if s < 36 else ((T36(i) if s < 37 else T37(i)) if s < 38 else (T38(i) if s < 39 else T39(i)))) if s < 40 else (((T40(i) if s < 41 else T41(i)) if s < 42 else (T42(i) if s < 43 else T43(i))) if s < 44 else ((T44(i) if s < 45 else T45(i)) if s < 46 else (T46(i) if s < 47 else T47(i))))) if s < 48 else ((((T48(i) if s < 49 else T49(i)) if s < 50 else (T50(i) if s < 51 else T51(i))) if s < 52 else ((T52(i) if s < 53 else T53(i)) if s < 54 else (T54(i) if s < 55 else T55(i)))) if s < 56 else (((T56(i) if s < 57 else T57(i)) if s < 58 else (T58(i) if s < 59 else T59(i))) if s < 60 else ((T60(i) if s < 61 else T61(i)) if s < 62 else (T62(i) if s < 63 else (T63(i) if s < 64 else T64(i))))))))

def strip(j: Nat) -> Nat: ...
# Left out here: 6 repetitive lines, which define stripTop, stripHeight, stripLength.

def unpacked(j: Nat, k: Nat) -> Real:
    s = strip(j)
    g = stripHeight(s)
    origin = (stripTop(s) - j) * stripLength(s) + 8 * g
    r = k % 8
    t = (k + 3) // 8
    at = origin + 3 + 2 * (g - t)
    base = stored(s, 1, at + 1) + stored(s, real((8 * t + 1) ** 2) - (k + 1) ** 2, at)
    return (base + sum(stored(s, (l + 1) * (2 * k + 1 - l), origin + 2 + l - k) for l in range(r - 1)) if r < 5
            else base + sum(stored(s, (l + 1) * (2 * k + 3 + l), origin - k - l) for l in range(8 - r)))
# The row j = 0 is predicted from the function's vanishing at u = 0.
def first(k: Nat) -> Real: ...
def atZero(j: Nat, k: Nat) -> Real:
    return 0 if j == 0 or n() <= j or extent(j) <= k else (real(j + 1) if (j + k) % 2 == 0 else -real(j + 1)) * unpacked(j, k)
@table(n() // 128 + 1, m())
def atZeros(J: Nat, k: Nat) -> Real:
    return sum(atZero(128 * J + j, k) for j in range(128))
@table(m())
def zeroth(k: Nat) -> Real:
    return 256 * first(k) - sum(atZeros(J, k) for J in range(n() // 128 + 1))
def raw(j: Nat, k: Nat) -> Real:
    return 0 if extent(j) <= k else zeroth(k) if j == 0 else unpacked(j, k) if k % 2 == 0 else -unpacked(j, k)

# ---- Part 3. The residual. ----

def coef(j: Nat, k: Nat) -> Real:
    return raw(j, k) if j < n() and k < m() else 0

@table(m() + 3)
def size(k: Nat) -> Real:
    return (real(k) + 1) / scale(k) + big(8) - big(8)

# One coefficient of the residual, times the scales of its row and column.
def entry(j: Nat, k: Nat) -> Real:
    def tM(l: Nat, q: Nat) -> Real:
        return sum(FM(j, q, o) * coef(j + o - 3, l) for o in range(7))
    return sum(G1(k, o) * sum(FA(j, i) * coef(j + i - 5, k + o - 1) for i in range(11)) for o in range(3)) + extra(j) * (
        sum(GK(k, o) * tM(k + o - 2, 1) for o in range(5)) + sum(G0(k, o) * tM(k + o - 0, 2) for o in range(1))
        + sum(G2(k, o) * tM(k + o - 2, 0) for o in range(5)) + P * (
            sum(G1(k, o) * tM(k + o - 1, 3) for o in range(3)) + sum(G3(k, o) * tM(k + o - 3, 1) for o in range(7))))

# The same for a whole row, with shared work.
def fullRow(j: Nat) -> Real:
    @table(m() + 6, 11)
    def C(l: Nat, i: Nat) -> Real:
        return coef(j + i - 5, l)
    @table(m() + 6)
    def tA(l: Nat) -> Real:
        return sum(FA(j, i) * C(l, i) for i in range(11))
    @table(m() + 6, 4)
    def tM(l: Nat, q: Nat) -> Real:
        return sum(FM(j, q, o) * C(l, o + 2) for o in range(7))
    return sum(abs(sum(G1(k, o) * tA(k + o - 1) for o in range(3)) + extra(j) * (
        sum(GK(k, o) * tM(k + o - 2, 1) for o in range(5)) + sum(G0(k, o) * tM(k + o - 0, 2) for o in range(1))
        + sum(G2(k, o) * tM(k + o - 2, 0) for o in range(5)) + P * (
            sum(G1(k, o) * tM(k + o - 1, 3) for o in range(3)) + sum(G3(k, o) * tM(k + o - 3, 1) for o in range(7))))) * size(k) for k in range(m() + 3))

# Inside a strip, Lean proves from the following exact identities that the residual is a multiple of the correction.
def solved(e: Nat) -> Nat: ...
def padded(j: Nat, o: Nat, start: Nat, zeros: Nat) -> Real:
    return FU(j, start + o - zeros) if zeros <= o and o + zeros < 7 else 0
assert all(solved(j + 5) == 0 or (
    0 < j and j + 10 < n() and j + 10 <= stripTop(strip(j)) and extent(j) <= m() and extent(j) + 8 <= 8 * stripHeight(strip(j)) and FA(j + 5, 0) != 0
    and (stripLength(strip(j)) == 10 * stripHeight(strip(j)) + 6 or stripLength(strip(j)) == 18 * stripHeight(strip(j)) + 9)
    and all(strip(j + o) == strip(j) and extent(j + 10) <= extent(j + o) and extent(j + o) <= extent(j) for o in range(11))
    and all(a() * FM(j + 5, 0, o) == b * FU(j, 10) * padded(j, o, 0, 1) - FM(j + 5, 1, o)
            and FM(j + 5, 2, o) == padded(j, o, 11, 2) - a() * b * FU(j, 10) * padded(j, o, 0, 1) - a() * FM(j + 5, 1, o)
            and FM(j + 5, 3, o) == padded(j, o, 5, 1) + a() ** 2 * b * dd * FM(j + 5, 1, o) for o in range(7))) for j in range(n()))
assert all(k < 3 or (
    H(k, 0, 3) != 0 and H(k, 4, 3) == 0
    and all((l == 3 or H(k, 0, l) == 0) and (2 <= l and l < 5 or H(k, 1, l) == 0) and (1 <= l and l < 6 or H(k, 3, l) == 0) for l in range(9))
    and all((t == k % 8 // 4 and not (k + 1) % 8 < 2 or H(k, 4, 2 + 2 * t) == 0)
            and (t == k % 8 // 4 and not (k + 2) % 8 < 4 or H(k, 2, 1 + 4 * t) == 0 and H(k, 4, 1 + 4 * t) == 0)
            and (t == k % 8 // 4 and not (k + 3) % 8 < 6 or H(k, 2, 6 * t) == 0 and H(k, 4, 6 * t) == 0) for t in range(2))) for k in range(m()))
@table(m())
def gain(k: Nat) -> Real:
    return H(k, 0, 3) * common(k) / (a() * odd(k + 1))
def solvedRow(j: Nat) -> Real:
    return sum(abs(0 if extent(j) + 3 <= k else FA(j + 5, 0) * (gain(k - 1) * correction(j, k - 1)) if 4 <= k and k + 3 < extent(j + 10)
                   else entry(j + 5, k)) * size(k) for k in range(m() + 3))
@table(n() + 5)
def row(e: Nat) -> Real:
    return (fullRow(e) if e < 5 or solved(e) == 0 else solvedRow(e - 5)) / (scale(e) * extra(e))
residual = sum(row(e) for e in range(n() + 5)) / (b * dd)

# ---- Part 4. Positivity for xi <= core, from the Bernstein coefficients of the low-degree terms. ----

def core() -> Real: ...
def floor() -> Real: ...
def cut(w: Nat) -> Nat: ...
def degree(w: Nat) -> Nat: ...
@table(2)
def left(w: Nat) -> Real:
    return b / (core() + a()) if w == 0 else 0
@table(2, max(cut(0), cut(1)), max(degree(0), degree(1)) + 1)
def monomial(w: Nat, i: Nat, l: Nat) -> Real:
    return (1 if l == 0 else real(0)) if i == 0 else (
        (den(i - 1) * left(w) - mid(i - 1)) * monomial(w, i - 1, l) - lo(i - 1) * monomial(w, i - 1 - 1, l)
        + den(i - 1) * (1 - left(w)) * (0 if l == 0 else monomial(w, i - 1, l - 1))) / hi(i - 1)
@table(max(degree(0), degree(1)) + 1, max(degree(0), degree(1)) + 1)
def binomial(l: Nat, p: Nat) -> Real:
    return choose(l, p)
@table(2, max(cut(0), cut(1)), max(degree(0), degree(1)) + 1)
def bernstein(w: Nat, i: Nat, p: Nat) -> Real:
    return sum(monomial(w, i, l) * binomial(degree(w) - l, p) for l in range(degree(w) + 1))
@table(cut(0), degree(1) + 1)
def half(j: Nat, q: Nat) -> Real:
    return sum(coef(j, k) * bernstein(1, k, q) for k in range(cut(1)))
tail = sum(0 if j < cut(0) and k < cut(1) else abs(coef(j, k)) * ((j + 1) * (k + 1)) for j in range(n()) for k in range(m()))
minimum = floor() * real(2) ** 7080

# ---- Part 5. The barrier's constants, and the bounds. ----

def theta() -> Real: ...
def A() -> Real: ...
d = dn / dd
lam = d / 4
gamma = beta() + 5 * theta()
N = 2 * lam + gamma / 4
nu = min(lam ** 2 / 10, 2 * (lam / (1 + 3 * lam)))
mu = P - lam ** 2 * (1 + 81 / A()) - gamma ** 2
steepness = gamma - 4 / core() - 4 * N / core() ** 5
shortfall = (gamma + 4 + 4 * N) * (gamma + 6 + 4 * N + 2 * lam) + 4 + 2 * gamma + 36 * N
error = residual * (1 + 1 / (theta() * b))
weight = 1.0001 * error / nu / (theta() * exp(1)) ** 4
delta = 68323 / real(10) ** 2104

assert 0 < a() and 0 <= beta() and 0 < theta() and 0 < A() and 1.25 <= core()
assert cut(0) <= n() and cut(1) <= m() and cut(0) <= degree(0) and cut(1) <= degree(1)
assert all((minimum + tail) * bernstein(1, 0, q) * bernstein(0, 0, p) < sum(half(j, q) * bernstein(0, j, p) for j in range(cut(0)))
           for p in range(degree(0) + 1) for q in range(degree(1) + 1))
assert 0 <= mu and 0 <= steepness and 16 * lam + 2 <= mu * (core() ** 2 - 1) + 2 * steepness * (2 * core() - 3 / core()) + (12 - 12 / core() ** 2)
assert 0 <= show(residual) and 0 < weight and 0 < delta and error < weight * nu * (theta() * exp(1)) ** 4
assert show(weight * (exp(5 * theta() * core() + N) * (lam * (A() + 1))) * (shortfall + delta)) < show(delta * minimum)
assert -0.004264441793224573556924…(2108 characters) <= 1 / 2 - (P + delta) / (2 * d ** 2) - 1 / (4 * d)
assert 1 / 2 - (P + -delta) / (2 * d ** 2) - 1 / (4 * d) < -0.004264441793224573556924…(2108 characters)
```

The certificate's arrays, by value or by size: a = 25.0; beta = 2.75; n = 15559; m = 2782; Pdigit: 234; extent: 15560; magnitude: 492 × 89; guard: 3890 × 22; kind: 518 × 44; word: 9316241; symbol: 16 × 65536; cumulative: 16 × 257; seed = 859521624934711296; first: 2782; strip: 15559; solved: 15564; core = 2.2064303594499286; floor = 0.002236290013352897; cut = [72, 17]; degree = [72, 17]; theta = 0.06341793558207989; A = 143.76003911260395.

The calls to `show` printed:

```text
[8617356285334063261.211130 +/- 4.28e+6]
[2.995465713207072327320702e+29 +/- 4.57e+4]
[2.966072540244240252354850e+29 +/- 1.48e+17]
```

## Proof

Comments that start with `-->` or `/->` are Lean's own output: what is new in the first goal and its hypotheses before the next tactic, apart from very long entries. In them, … is a subterm that hasn't changed since that goal or hypothesis was last shown.

```lean
/-! ## Barta's inequality and its converse, for functions with a Coulomb cusp -/

noncomputable section
namespace Atom
open Filter Topology
open scoped ContDiff

def ee (k : Fin 3) : Space := EuclideanSpace.single k 1
def pt (c : ℝ) : Space := !₂[0, 0, c]

/-- Neither the proton nor its image. -/
def Off (x : Space) : Prop := x ≠ pt height ∧ x ≠ pt (-height)

/-- A partial derivative. -/
abbrev PD (k : Fin 3) (f : Space → ℝ) (a : ℝ) (x : Space) : Prop :=
  HasDerivAt (fun t : ℝ => f (x + t • ee k)) a 0

lemma height_pos : 0 < height := by unfold height; /-> ⊢ 0 < 3.5 -/ norm_num

lemma ae_off : ∀ᵐ x : Space, Off x := (volume.ae_ne _).and (volume.ae_ne _)

lemma pd_of_smooth {f : Space → ℝ} (h : ContDiff ℝ ∞ f) (k x) : PD k f (fderiv ℝ f x (ee k)) x :=
  (h.differentiable (by simp) x).hasFDerivAt.hasLineDerivAt (ee k)

lemma pd_congr {f g : Space → ℝ} {k a x} (h : PD k f a x) (e : g =ᶠ[𝓝 x] f) : PD k g a x :=
  HasLineDerivAt.congr_of_eventuallyEq (𝕜 := ℝ) (f := f) (v := ee k) h e

/-- Almost every line misses the two singular points. -/
lemma integral_pd {G G' : Space → ℝ} {k : Fin 3} (h : ∀ x, Off x → PD k G (G' x) x)
    (i : Integrable G) (i' : Integrable G') : ∫ x, G' x = 0 := by
  let T : ℝ × (Fin 2 → ℝ) ≃ᵐ Space :=
    (MeasurableEquiv.piFinSuccAbove (fun _ => ℝ) k).symm.trans (MeasurableEquiv.toLp 2 _)
  have hT : MeasurePreserving T (volume.prod volume) volume :=
    (PiLp.volume_preserving_toLp (Fin 3)).comp (volume_preserving_piFinSuccAbove (fun _ => ℝ) k).symm
  have e : ∀ t y j, T (t, y) j = Fin.insertNth (α := fun _ => ℝ) k t y j := fun _ _ _ => rfl
  have j := (hT.integrable_comp_emb T.measurableEmbedding).2 i
  --> j : Integrable (G ∘ ⇑T) (volume.prod volume)
  have j' := (hT.integrable_comp_emb T.measurableEmbedding).2 i'
  --> j' : Integrable (G' ∘ ⇑T) (volume.prod volume)
  rw [← hT.integral_comp', integral_prod_symm (fun x => G' (T x)) j']
  --> ⊢ ∫ (y : Fin 2 → ℝ) (x : ℝ), G' (T (x, y)) = 0
  apply integral_eq_zero_of_ae
  --> ⊢ (fun a => ∫ (x : ℝ), G' (T (x, a))) =ᵐ[volume] 0
  have miss : ∀ p : Space, ∀ᵐ y : Fin 2 → ℝ, ∀ t, T (t, y) ≠ p := fun p => by
    --> p : Space  ⊢ ∀ᵐ (y : Fin 2 → ℝ), ∀ (t : ℝ), T (t, y) ≠ p
    filter_upwards [volume.ae_ne (fun i => p (k.succAbove i))] with y hy t ht
    --> y : Fin 2 → ℝ;  hy : y ≠ fun i => p.ofLp (k.succAbove i);  t : ℝ;  ht : T (t, y) = p  ⊢ False
    exact hy (by ext i; /-> i : Fin 2  ⊢ y i = p.ofLp (k.succAbove i) -/ simp [← ht, e])
  filter_upwards [j.prod_left_ae, j'.prod_left_ae, miss (pt height), miss (pt (-height))] with y a b c d
  --> y : Fin 2 → ℝ;  a : Integrable (fun x => (G ∘ ⇑T) (x, y)) volume
  --> b : Integrable (fun x => (G' ∘ ⇑T) (x, y)) volume;  c : ∀ (t : ℝ), T (t, y) ≠ pt height
  --> d : ∀ (t : ℝ), T (t, y) ≠ pt (-height)  ⊢ ∫ (x : ℝ), G' (T (x, y)) = 0 y
  refine integral_eq_zero_of_hasDerivAt_of_integrable (fun t => ?_) b a
  --> t : ℝ  ⊢ HasDerivAt (fun x => (G ∘ ⇑T) (x, y)) (G' (T (t, y))) t
  have := (h _ ⟨c t, d t⟩).comp_of_eq t ((hasDerivAt_id t).sub_const t) (by simp)
  --> this : HasDerivAt ((fun t_1 => G (T (t, y) + t_1 • ee k)) ∘ fun x => id x - t) (G' (T (t, y)) * 1) t
  rw [mul_one] at this
  --> this : HasDerivAt ((fun t_1 => G (T (t, y) + t_1 • ee k)) ∘ fun x => id x - t) (G' (T (t, y))) t
  refine this.congr_of_eventuallyEq (.of_forall fun s => ?_)
  --> s : ℝ
  --> ⊢ (fun x => (G ∘ ⇑T) (x, y)) s = ((fun t_1 => G (T (t, y) + t_1 • ee k)) ∘ fun x => id x - t) s
  simp only [Function.comp]
  --> ⊢ G (T (s, y)) = G (T (t, y) + (id s - t) • ee k)
  congr 1; ext i
  --> i : Fin 3  ⊢ (T (s, y)).ofLp i = (T (t, y) + (id s - t) • ee k).ofLp i
  refine Fin.succAboveCases k ?_ (fun i => ?_) i <;> simp [e, ee]

lemma li_inv (p : Space) : LocallyIntegrable fun x : Space => ‖x - p‖⁻¹ := by
  have h : LocallyIntegrable fun x : Space => ‖x‖⁻¹ :=
    locallyIntegrable_of_norm_le_rpow (C := 1) (α := 1) (by simp) (by simp)
      (.of_forall fun x => by simp [Real.rpow_neg_one]) (Measurable.aestronglyMeasurable (by fun_prop))
  rw [← map_sub_right_eq_self volume p] at h
  exact (locallyIntegrable_map_homeomorph (Homeomorph.subRight p)).1 h

lemma int_mul {ψ w g : Space → ℝ} (s : HasCompactSupport ψ) (i : LocallyIntegrable g) (c : Continuous w)
    (z : ∀ x, ψ x = 0 → w x = 0) : Integrable fun x => w x * g x :=
  i.integrable_smul_left_of_hasCompactSupport c (s.mono fun x h1 h2 => h1 (z x h2))

lemma int_sq {ψ : Space → ℝ} (s : HasCompactSupport ψ) (c : Continuous ψ) : Integrable fun x => ψ x ^ 2 := by
  simpa using int_mul s (locallyIntegrable_const 1) (w := fun x => ψ x ^ 2) (by fun_prop) (by simp)

lemma potential_eq (x : Space) :
    potential x = ‖x - pt (-height)‖⁻¹ - ‖x - pt height‖⁻¹ - 1 / (4 * x 2) - 1 / (4 * height) := by
  have : x - pt (-height) = x + pt height := by ext i; /-> i : Fin 3  ⊢ (x - pt (-height)).ofLp i = (x + pt height).ofLp i -/ fin_cases i <;> simp [pt]
  rw [this]; /-> ⊢ potential x = ‖x + pt height‖⁻¹ - ‖x - pt height‖⁻¹ - 1 / (4 * x.ofLp 2) - 1 / (4 * height) -/ simp only [potential, pt, one_div]

lemma int_pot {ψ : Space → ℝ} (s : HasCompactSupport ψ) (c : Continuous ψ)
    (c' : Continuous fun x => ψ x ^ 2 / x 2) : Integrable fun x => potential x * ψ x ^ 2 := by
  have a := fun p => int_mul s (li_inv p) (w := fun x => ψ x ^ 2) (by fun_prop) (by simp)
  --> a : ∀ (p : Space), Integrable (fun x => ψ x ^ 2 * ‖x - p‖⁻¹) volume
  have b := int_mul s (locallyIntegrable_const (1 / 4)) c' (by simp +contextual)
  --> b : Integrable (fun x => ψ x ^ 2 / x.ofLp 2 * (1 / 4)) volume
  refine ((((a (pt (-height))).sub (a (pt height))).sub b).sub ((int_sq s c).div_const (4 * height))).congr
    (.of_forall fun x => ?_)
  --> x : Space
  --> ⊢ ((((fun x => ψ x ^ 2 * ‖x - pt (-height)‖⁻¹) - fun x => ψ x ^ 2 * ‖x - pt height‖⁻¹) - fun x => ψ x ^ 2 / x.ofLp 2 * (1 / 4)) - fun x => ψ x ^ 2 / (4 * height)) x = (fun x => potential x * ψ x ^ 2) x
  simp only [potential_eq, Pi.sub_apply]; /-> ⊢ ψ x ^ 2 * ‖x - pt (-height)‖⁻¹ - ψ x ^ 2 * ‖x - pt height‖⁻¹ - ψ x ^ 2 / x.ofLp 2 * (1 / 4) - ψ x ^ 2 / (4 * height) = (‖x - pt (-height)‖⁻¹ - ‖x - pt height‖⁻¹ - 1 / (4 * x.ofLp 2) - 1 / (4 * height)) * ψ x ^ 2 -/ ring

lemma cont_div {ψ f : Space → ℝ} (c : Continuous ψ) (cf : Continuous f) (h : ∀ x ∈ tsupport ψ, 0 < f x) :
    Continuous fun x => ψ x / f x :=
  continuous_of_tsupport fun x hx => c.continuousAt.div cf.continuousAt
    (h x (tsupport_mul_subset_left (g := fun x => (f x)⁻¹) hx)).ne'

lemma int_energy {ψ : Space → ℝ} (h : ContDiff ℝ ∞ ψ) (s : HasCompactSupport ψ) (u : ∀ r ∈ tsupport ψ, 0 < r 2) :
    Integrable fun x => kinetic ψ x + potential x * ψ x ^ 2 := by
  refine Integrable.add (integrable_finsetSum _ fun k _ => Integrable.div_const ?_ _) (int_pot s h.continuous ?_)
  --> k : Fin 3;  x✝ : k ∈ Finset.univ
  --> ⊢ Integrable (fun a => (fderiv ℝ ψ a) (EuclideanSpace.single k 1) ^ 2) volume
  · exact int_sq (s.fderiv_apply ℝ _) ((h.continuous_fderiv (by simp)).clm_apply continuous_const)
  --> ⊢ Continuous fun x => ψ x ^ 2 / x.ofLp 2
  · exact (h.continuous.mul (cont_div h.continuous (by fun_prop) u)).congr fun x => by simp only [Pi.mul_apply]; /-> x : Space  ⊢ ψ x * (ψ x / x.ofLp 2) = ψ x ^ 2 / x.ofLp 2 -/ ring

/-- `g` and `h` are the first and second partial derivatives of `f`. -/
structure Nice (f : Space → ℝ) (g h : Fin 3 → Space → ℝ) : Prop where
  cont : Continuous f
  smooth : ∀ x, Off x → ContDiffAt ℝ ∞ f x
  d1 : ∀ k x, Off x → PD k f (g k x) x
  d2 : ∀ k x, Off x → PD k (g k) (h k x) x
  i1 : ∀ k, LocallyIntegrable (g k)
  i2 : ∀ k, LocallyIntegrable fun x => g k x ^ 2
  i3 : ∀ k, LocallyIntegrable (h k)

/-- Barta's inequality: the energy is at least the lowest local energy of a positive function. -/
theorem barta {f g h} (N : Nice f g h) {E : ℝ} (pos : ∀ x : Space, 0 < x 2 → 0 < f x)
    (loc : ∀ x, Off x → 0 < x 2 → (E - 1 / 2) * f x ≤ -(∑ k, h k x) / 2 + potential x * f x) : Claim E := by
  intro ψ hψ s u
  --> ψ : Space → ℝ;  hψ : ContDiff ℝ ∞ ψ;  s : HasCompactSupport ψ;  u : ∀ r ∈ tsupport ψ, 0 < r.ofLp 2
  --> ⊢ (E - 1 / 2) * ∫ (r : Space), ψ r ^ 2 ≤ ∫ (r : Space), kinetic ψ r + potential r * ψ r ^ 2
  have c := hψ.continuous
  --> c : Continuous ψ
  have cw := cont_div c N.cont fun x hx => pos x (u x hx)
  --> cw : Continuous fun x => ψ x / f x
  have cd : ∀ k, Continuous fun x => fderiv ℝ ψ x (ee k) := fun k =>
    (hψ.continuous_fderiv (by simp)).clm_apply continuous_const
  let G k x := 2 * (ψ x / f x * fderiv ℝ ψ x (ee k)) * g k x + ψ x * (ψ x / f x) * h k x - (ψ x / f x) ^ 2 * g k x ^ 2
  have iG : ∀ k, Integrable (G k) := fun k =>
    ((int_mul s (N.i1 k) (continuous_const.mul (cw.mul (cd k))) (by simp +contextual)).add
      (int_mul s (N.i3 k) (c.mul cw) (by simp +contextual))).sub (int_mul s (N.i2 k) (cw.pow 2) (by simp +contextual))
  have zG : ∀ k, ∫ x, G k x = 0 := fun k => by
    --> k : Fin 3  ⊢ ∫ (x : Space), G k x = 0
    refine integral_pd (k := k) (G := fun x => ψ x * (ψ x / f x) * g k x) (fun x o => ?_)
      (int_mul s (N.i1 k) (c.mul cw) (by simp +contextual)) (iG k)
    --> x : Space;  o : Off x  ⊢ PD k (fun x => ψ x * (ψ x / f x) * g k x) (G k x) x
    by_cases hx : x ∈ tsupport ψ
    --> hx : x ∈ tsupport ψ
    · have p := (pos x (u x hx)).ne'
      --> p : f x ≠ 0
      have d := pd_of_smooth hψ k x
      --> d : PD k ψ ((fderiv ℝ ψ x) (ee k)) x
      refine ((d.fun_mul (d.fun_div (N.d1 k x o) (by simpa using p))).fun_mul (N.d2 k x o)).congr_deriv ?_
      --> ⊢ ((fderiv ℝ ψ x) (ee k) * (ψ (x + 0 • ee k) / f (x + 0 • ee k)) + ψ (x + 0 • ee k) * (((fderiv ℝ ψ x) (ee k) * f (x + 0 • ee k) - ψ (x + 0 • ee k) * g k x) / f (x + 0 • ee k) ^ 2)) * g k (x + 0 • ee k) + ψ (x + 0 • ee k) * (ψ (x + 0 • ee k) / f (x + 0 • ee k)) * h k x = G k x
      simp only [G, zero_smul, add_zero]; field_simp; /-> ⊢ ψ x * (g k x * ((fderiv ℝ ψ x) (ee k) * f x + ((fderiv ℝ ψ x) (ee k) * f x - ψ x * g k x)) + ψ x * f x * h k x) = ψ x * (f x * ((fderiv ℝ ψ x) (ee k) * g k x * 2 + ψ x * h k x) - ψ x * g k x ^ 2) -/ ring
    --> hx : x ∉ tsupport ψ
    · have z := notMem_tsupport_iff_eventuallyEq.1 hx
      --> z : ψ =ᶠ[𝓝 x] 0
      rw [show G k x = 0 by simp [G, image_eq_zero_of_notMem_tsupport hx]]
      --> ⊢ PD k (fun x => ψ x * (ψ x / f x) * g k x) 0 x
      exact pd_congr (f := fun _ => 0) (hasDerivAt_const _ _) (z.mono fun y hy => by simp [hy])
  have iS := (integrable_finsetSum Finset.univ fun k _ => iG k).div_const 2
  --> iS : Integrable (fun x => (∑ i, G i x) / 2) volume
  have iQ := (int_sq s c).const_mul (E - 1 / 2)
  --> iQ : Integrable (fun x => (E - 1 / 2) * ψ x ^ 2) volume
  have : ∫ x, ((E - 1 / 2) * ψ x ^ 2 + (∑ k, G k x) / 2) ≤ ∫ x, (kinetic ψ x + potential x * ψ x ^ 2) := by
    refine integral_mono_ae (iQ.add iS) (int_energy hψ s u) (ae_off.mono fun x o => ?_)
    --> x : Space;  o : Off x
    --> ⊢ (fun x => (E - 1 / 2) * ψ x ^ 2 + (∑ k, G k x) / 2) x ≤ (fun x => kinetic ψ x + potential x * ψ x ^ 2) x
    by_cases hx : x ∈ tsupport ψ
    --> hx : x ∈ tsupport ψ
    · have l := mul_le_mul_of_nonneg_left (loc x o (u x hx)) (mul_nonneg (sq_nonneg (ψ x / f x)) (pos x (u x hx)).le)
      --> l : (ψ x / f x) ^ 2 * f x * ((E - 1 / 2) * f x) ≤ (ψ x / f x) ^ 2 * f x * ((-∑ k, h k x) / 2 + potential x * f x)
      have e : ψ x = ψ x / f x * f x := (div_mul_cancel₀ _ (pos x (u x hx)).ne').symm
      have q := fun k => sq_nonneg (fderiv ℝ ψ x (ee k) - ψ x / f x * g k x)
      --> q : ∀ (k : Fin 3), 0 ≤ ((fderiv ℝ ψ x) (ee k) - ψ x / f x * g k x) ^ 2
      simp only [G, kinetic, Fin.sum_univ_three, ee] at l q ⊢
      --> q : ∀ (k : Fin 3), 0 ≤ ((fderiv ℝ ψ x) (EuclideanSpace.single k 1) - ψ x / f x * g k x) ^ 2
      --> l : … ≤ (ψ x / f x) ^ 2 * f x * (-(h 0 x + h 1 x + h 2 x) / 2 + potential x * f x)  ⊢ (long)
      generalize ψ x / f x = w at *
      --> w : ℝ;  e : ψ x = w * f x
      --> q : ∀ (k : Fin 3), 0 ≤ ((fderiv ℝ ψ x) (EuclideanSpace.single k 1) - w * g k x) ^ 2
      --> l : w ^ 2 * f x * ((E - 1 / 2) * f x) ≤ w ^ 2 * f x * (-(h 0 x + h 1 x + h 2 x) / 2 + potential x * f x)
      --> ⊢ (long)
      rw [e]; linarith [q 0, q 1, q 2]
    --> hx : x ∉ tsupport ψ
    · simp [G, image_eq_zero_of_notMem_tsupport hx, kinetic]; /-> ⊢ 0 ≤ ∑ k, (fderiv ℝ ψ x) (EuclideanSpace.single k 1) ^ 2 / 2 -/ positivity
  rw [integral_add iQ iS, integral_const_mul, integral_div, integral_finsetSum _ fun k _ => iG k] at this
  --> this : ((E - 1 / 2) * ∫ (a : Space), ψ a ^ 2) + (∑ i, ∫ (a : Space), G i a ∂volume) / 2 ≤ …
  simpa [zG] using this

/-- Smooth approximations to the identity that are constant near `0` and `c`. -/
lemma flatten (c : ℝ) : ∃ G g : ℕ → ℝ → ℝ, (∀ n, ContDiff ℝ ∞ (G n) ∧ G n 0 = 0 ∧
    (∀ t, HasDerivAt (G n) (g n t) t ∧ 0 ≤ g n t ∧ g n t ≤ 1 ∧ |G n t| ≤ |t|) ∧
    ∀ t, t = 0 ∨ t = c → G n =ᶠ[𝓝 t] fun _ => G n t) ∧ ∀ t, Tendsto (G · t) atTop (𝓝 t) := by
  let g (n : ℕ) (s : ℝ) := Real.smoothTransition (n * (s * (s - c)) ^ 2 - 1)
  have sm : ∀ n, ContDiff ℝ ∞ (g n) := fun n => Real.smoothTransition.contDiff.comp (by fun_prop)
  have b : ∀ n s, ‖g n s‖ ≤ 1 := fun n s => by
    --> n : ℕ;  s : ℝ  ⊢ ‖g n s‖ ≤ 1
    rw [Real.norm_of_nonneg (Real.smoothTransition.nonneg _)]; /-> ⊢ (↑n * (s * (s - c)) ^ 2 - 1).smoothTransition ≤ 1 -/ exact Real.smoothTransition.le_one _
  have d : ∀ n t, HasDerivAt (fun t => ∫ s in 0..t, g n s) (g n t) t := fun n t =>
    ((sm n).continuous.integral_hasStrictDerivAt 0 t).hasDerivAt
  refine ⟨fun n t => ∫ s in 0..t, g n s, g, fun n => ⟨?_, by simp, fun t => ⟨d n t, Real.smoothTransition.nonneg _,
    Real.smoothTransition.le_one _, ?_⟩, fun t ht => ?_⟩, fun t => ?_⟩
  --> n : ℕ  ⊢ ContDiff ℝ ∞ ((fun n t => ∫ (s : ℝ) in 0..t, g n s) n)
  · exact contDiff_infty_iff_deriv.2 ⟨fun t => (d n t).differentiableAt, by rw [funext fun t => (d n t).deriv]; /-> ⊢ ContDiff ℝ ∞ (g n) -/ exact sm n⟩
  --> n : ℕ;  t : ℝ  ⊢ |(fun n t => ∫ (s : ℝ) in 0..t, g n s) n t| ≤ |t|
  · simpa using intervalIntegral.norm_integral_le_of_norm_le_const (a := 0) (b := t) fun s _ => b n s
  --> n : ℕ;  t : ℝ;  ht : t = 0 ∨ t = c
  --> ⊢ (fun n t => ∫ (s : ℝ) in 0..t, g n s) n =ᶠ[𝓝 t] fun x => (fun n t => ∫ (s : ℝ) in 0..t, g n s) n t
  · have : ∀ᶠ s in 𝓝 t, n * (s * (s - c)) ^ 2 - 1 < 0 :=
      ContinuousAt.eventually_lt (by fun_prop) continuousAt_const (by rcases ht with h | h <;> simp [h])
    obtain ⟨r, r0, hr⟩ := Metric.eventually_nhds_iff_ball.1 this
    --> r : ℝ;  r0 : r > 0;  hr : ∀ y ∈ Metric.ball t r, ↑n * (y * (y - c)) ^ 2 - 1 < 0
    filter_upwards [Metric.ball_mem_nhds t r0] with s hs
    --> s : ℝ;  hs : s ∈ Metric.ball t r  ⊢ ∫ (s : ℝ) in 0..s, g n s = ∫ (s : ℝ) in 0..t, g n s
    exact Metric.isOpen_ball.is_const_of_deriv_eq_zero (convex_ball t r).isPreconnected
      (fun t _ => (d n t).differentiableAt.differentiableWithinAt)
      (fun s hs => (d n s).deriv.trans (Real.smoothTransition.zero_of_nonpos (hr s hs).le)) hs (Metric.mem_ball_self r0)
  --> t : ℝ  ⊢ Tendsto (fun x => (fun n t => ∫ (s : ℝ) in 0..t, g n s) x t) atTop (𝓝 t)
  · have := intervalIntegral.tendsto_integral_filter_of_dominated_convergence (μ := volume) (a := 0) (b := t)
      (l := atTop) (F := g) (f := fun _ => 1) (fun _ => 1) (.of_forall fun n => (sm n).continuous.aestronglyMeasurable)
      (.of_forall fun n => .of_forall fun s _ => b n s) (by simp) (by
        --> ⊢ ∀ᵐ (x : ℝ), x ∈ Set.uIoc 0 t → Tendsto (fun n => g n x) atTop (𝓝 1)
        filter_upwards [volume.ae_ne 0, volume.ae_ne c] with s h0 hc _
        --> s : ℝ;  h0 : s ≠ 0;  hc : s ≠ c;  a✝ : s ∈ Set.uIoc 0 t  ⊢ Tendsto (fun n => g n s) atTop (𝓝 1)
        have p : 0 < (s * (s - c)) ^ 2 := by have := sub_ne_zero.2 hc; /-> this : s - c ≠ 0 -/ positivity
        refine tendsto_const_nhds.congr' ?_
        --> ⊢ (fun x => 1) =ᶠ[atTop] fun n => g n s
        filter_upwards [(tendsto_natCast_atTop_atTop.atTop_mul_const p).eventually_ge_atTop 2] with n hn
        --> n : ℕ;  hn : 2 ≤ ↑n * (s * (s - c)) ^ 2  ⊢ 1 = g n s
        exact (Real.smoothTransition.one_of_one_le (by linarith)).symm)
    --> this : Tendsto (fun n => ∫ (x : ℝ) in 0..t, g n x) atTop (𝓝 (∫ (x : ℝ) in 0..t, 1))
    simpa using this

/-- The converse: smoothing the positive part `F` of `f` gives states of at most its highest local energy. -/
theorem barta_upper {f g h} (N : Nice f g h) {E E' : ℝ} (lt : E < E') {F : Space → ℝ} (c : Continuous F)
    (s : HasCompactSupport F) (c' : Continuous fun x => F x ^ 2 / x 2) (ne : ∃ x, F x ≠ 0) (nn : ∀ x, 0 ≤ F x)
    (same : ∀ x, F x ≠ 0 → 0 < x 2 ∧ F x = f x)
    (loc : ∀ x, Off x → F x ≠ 0 → -(∑ k, h k x) / 2 + potential x * f x ≤ (E - 1 / 2) * f x) : ¬Claim E' := by
  intro claim
  --> claim : Claim E'  ⊢ False
  obtain ⟨G, G', hG, lim⟩ := flatten (F (pt height))
  --> G G' : ℕ → ℝ → ℝ
  --> hG : ∀ (n : ℕ), ContDiff ℝ ∞ (G n) ∧ G n 0 = 0 ∧ (∀ (t : ℝ), HasDerivAt (G n) (G' n t) t ∧ 0 ≤ G' n t ∧ G' n t ≤ 1 ∧ |G n t| ≤ |t|) ∧ ∀ (t : ℝ), t = 0 ∨ t = F (pt height) → G n =ᶠ[𝓝 t] fun x => G n t
  --> lim : ∀ (t : ℝ), Tendsto (fun x => G x t) atTop (𝓝 t)
  have iF := int_sq s c
  --> iF : Integrable (fun x => F x ^ 2) volume
  let I n x := (E - 1 / 2 - potential x) * (F x * G n (F x)) - (E' - 1 / 2 - potential x) * G n (F x) ^ 2
  let B x := ‖(E - 1 / 2 - potential x) * F x ^ 2‖ + ‖(E' - 1 / 2 - potential x) * F x ^ 2‖
  have iV : ∀ e, Integrable fun x => (e - potential x) * F x ^ 2 := fun e => by
    --> e : ℝ  ⊢ Integrable (fun x => (e - potential x) * F x ^ 2) volume
    simp only [sub_mul]; /-> ⊢ Integrable (fun x => e * F x ^ 2 - potential x * F x ^ 2) volume -/ exact (iF.const_mul e).sub (int_pot s c c')
  have iB : Integrable B := (iV _).norm.add (iV _).norm
  have le : ∀ n x, ‖I n x‖ ≤ B x := fun n x => by
    --> n : ℕ;  x : Space  ⊢ ‖I n x‖ ≤ B x
    have := ((hG n).2.2.1 (F x)).2.2.2
    --> this : |G n (F x)| ≤ |F x|
    refine (norm_sub_le _ _).trans ?_
    --> ⊢ ‖(E - 1 / 2 - potential x) * (F x * G n (F x))‖ + ‖(E' - 1 / 2 - potential x) * G n (F x) ^ 2‖ ≤ B x
    simp only [B, Real.norm_eq_abs, abs_mul, sq]; /-> ⊢ |E - 1 / 2 - potential x| * (|F x| * |G n (F x)|) + |E' - 1 / 2 - potential x| * (|G n (F x)| * |G n (F x)|) ≤ |E - 1 / 2 - potential x| * (|F x| * |F x|) + |E' - 1 / 2 - potential x| * (|F x| * |F x|) -/ gcongr
  have me : ∀ n, AEStronglyMeasurable (I n) := fun n => by
    --> n : ℕ  ⊢ AEStronglyMeasurable (I n) volume
    have := (hG n).1.continuous
    --> this : Continuous (G n)
    apply Measurable.aestronglyMeasurable; simp only [I, potential_eq]; /-> ⊢ Measurable fun x => (E - 1 / 2 - (‖x - pt (-height)‖⁻¹ - ‖x - pt height‖⁻¹ - 1 / (4 * x.ofLp 2) - 1 / (4 * height))) * (F x * G n (F x)) - (E' - 1 / 2 - (‖x - pt (-height)‖⁻¹ - ‖x - pt height‖⁻¹ - 1 / (4 * x.ofLp 2) - 1 / (4 * height))) * G n (F x) ^ 2 -/ fun_prop
  have key : ∀ n, 0 ≤ ∫ x, I n x := fun n => by
    --> n : ℕ  ⊢ 0 ≤ ∫ (x : Space), I n x
    obtain ⟨sm, z, d, flat⟩ := hG n
    --> sm : ContDiff ℝ ∞ (G n);  z : G n 0 = 0
    --> d : ∀ (t : ℝ), HasDerivAt (G n) (G' n t) t ∧ 0 ≤ G' n t ∧ G' n t ≤ 1 ∧ |G n t| ≤ |t|
    --> flat : ∀ (t : ℝ), t = 0 ∨ t = F (pt height) → G n =ᶠ[𝓝 t] fun x => G n t
    let ψ x := G n (F x)
    have cst : ∀ x, F x = 0 ∨ F x = F (pt height) → ψ =ᶠ[𝓝 x] fun _ => ψ x := fun x hx =>
      (c.tendsto x).eventually (flat _ hx)
    --> cst : ∀ (x : Space), F x = 0 ∨ F x = F (pt height) → ψ =ᶠ[𝓝 x] fun x_1 => ψ x
    have near : ∀ x, F x ≠ 0 → F =ᶠ[𝓝 x] f := fun x hx =>
      (c.continuousAt.eventually_ne hx).mono fun y hy => (same y hy).2
    have hψ : ContDiff ℝ ∞ ψ := contDiff_iff_contDiffAt.2 fun x => by
      --> x : Space  ⊢ ContDiffAt ℝ ∞ ψ x
      by_cases hx : F x = 0 ∨ F x = F (pt height)
      --> hx : F x = 0 ∨ F x = F (pt height)
      · exact contDiffAt_const.congr_of_eventuallyEq (cst x hx)
      --> hx : ¬(F x = 0 ∨ F x = F (pt height))
      · rw [not_or] at hx
        --> hx : ¬F x = 0 ∧ ¬F x = F (pt height)
        refine sm.contDiffAt.comp x ((N.smooth x ⟨fun e => hx.2 (by rw [e]), fun e => ?_⟩).congr_of_eventuallyEq (near x hx.1))
        --> e : x = pt (-height)  ⊢ False
        have := (same x hx.1).1
        --> this : 0 < x.ofLp 2
        simp [e, pt] at this; /-> this : height < 0 -/ linarith [height_pos]
    have sψ : HasCompactSupport ψ := s.comp_left z
    have u : ∀ x ∈ tsupport ψ, 0 < x 2 := fun x hx => (same x fun e =>
      notMem_tsupport_iff_eventuallyEq.2 ((cst x (.inl e)).mono fun y hy => by simpa [ψ, e, z] using hy) hx).1
    have z' : G' n 0 = 0 := (d 0).1.unique ((hasDerivAt_const _ _).congr_of_eventuallyEq (flat 0 (.inl rfl)))
    have dψ : ∀ k x, Off x → fderiv ℝ ψ x (ee k) = G' n (F x) * g k x := fun k x o => by
      --> k : Fin 3;  x : Space;  o : Off x  ⊢ (fderiv ℝ ψ x) (ee k) = G' n (F x) * g k x
      refine (pd_of_smooth hψ k x).unique ?_
      --> ⊢ HasDerivAt (fun t => ψ (x + t • ee k)) (G' n (F x) * g k x) 0
      by_cases hx : F x = 0
      --> hx : F x = 0
      · rw [hx, z', zero_mul]; /-> ⊢ HasDerivAt (fun t => ψ (x + t • ee k)) 0 0 -/ exact pd_congr (f := fun _ => ψ x) (hasDerivAt_const _ _) (cst x (.inl hx))
      --> hx : ¬F x = 0
      · exact (d (F x)).1.comp_of_eq 0 (pd_congr (N.d1 k x o) (near x hx)) (by simp)
    let D k x := fderiv ℝ ψ x (ee k) * g k x + ψ x * h k x
    have iD : ∀ k, Integrable (D k) := fun k =>
      (int_mul (sψ.fderiv_apply ℝ (ee k)) (N.i1 k) ((hψ.continuous_fderiv (by simp)).clm_apply continuous_const)
        fun _ e => e).add (int_mul sψ (N.i3 k) hψ.continuous fun _ e => e)
    have zD : ∀ k, ∫ x, D k x = 0 := fun k => integral_pd (k := k) (G := fun x => ψ x * g k x)
      (fun x o => ((pd_of_smooth hψ k x).fun_mul (N.d2 k x o)).congr_deriv (by simp [D]))
      (int_mul sψ (N.i1 k) hψ.continuous fun _ e => e) (iD k)
    have iS := (integrable_finsetSum Finset.univ fun k _ => iD k).div_const 2
    --> iS : Integrable (fun x => (∑ i, D i x) / 2) volume
    have iQ := (int_sq sψ hψ.continuous).const_mul (E' - 1 / 2)
    --> iQ : Integrable (fun x => (E' - 1 / 2) * ψ x ^ 2) volume
    have iI : Integrable (I n) := iB.mono' (me n) (.of_forall (le n))
    have : ∫ x, (kinetic ψ x + potential x * ψ x ^ 2) ≤ ∫ x, ((E' - 1 / 2) * ψ x ^ 2 + (∑ k, D k x) / 2 + I n x) := by
      refine integral_mono_ae (int_energy hψ sψ u) ((iQ.add iS).add iI) (ae_off.mono fun x o => ?_)
      --> x : Space;  o : Off x  ⊢ (fun x => kinetic ψ x + potential x * ψ x ^ 2) x ≤ (fun x => …) x
      have e := fun k => dψ k x o
      --> e : ∀ (k : Fin 3), (fderiv ℝ ψ x) (ee k) = G' n (F x) * g k x
      simp only [ee] at e
      --> e : ∀ (k : Fin 3), (fderiv ℝ ψ x) (EuclideanSpace.single k 1) = G' n (F x) * g k x
      simp only [D, I, kinetic, ee, e]
      --> ⊢ ∑ x_1, (G' n (F x) * g x_1 x) ^ 2 / 2 + potential x * ψ x ^ 2 ≤ (E' - 1 / 2) * ψ x ^ 2 + (∑ k, (G' n (F x) * g k x * g k x + ψ x * h k x)) / 2 + ((E - 1 / 2 - potential x) * (F x * G n (F x)) - (E' - 1 / 2 - potential x) * G n (F x) ^ 2)
      by_cases hx : F x = 0
      --> hx : F x = 0
      · simp [ψ, hx, z, z']
      --> hx : ¬F x = 0
      · have p : 0 ≤ G n (F x) := z ▸ monotone_of_hasDerivAt_nonneg (fun t => (d t).1) (fun t => (d t).2.1) (nn x)
        have l := mul_le_mul_of_nonneg_left (loc x o hx) p
        --> l : G n (F x) * ((-∑ k, h k x) / 2 + potential x * f x) ≤ G n (F x) * ((E - 1 / 2) * f x)
        have q := fun k => mul_nonneg (mul_nonneg (d (F x)).2.1 (sub_nonneg.2 (d (F x)).2.2.1)) (sq_nonneg (g k x))
        --> q : ∀ (k : Fin 3), 0 ≤ G' n (F x) * (1 - G' n (F x)) * g k x ^ 2
        simp only [ψ, Fin.sum_univ_three, ← (same x hx).2] at l ⊢
        --> l : G n (F x) * (-(h 0 x + h 1 x + h 2 x) / 2 + potential x * F x) ≤ G n (F x) * ((E - 1 / 2) * F x)
        --> ⊢ (G' n (F x) * g 0 x) ^ 2 / 2 + (G' n (F x) * g 1 x) ^ 2 / 2 + (G' n (F x) * g 2 x) ^ 2 / 2 + potential x * G n (F x) ^ 2 ≤ (E' - 1 / 2) * G n (F x) ^ 2 + (G' n (F x) * g 0 x * g 0 x + G n (F x) * h 0 x + (G' n (F x) * g 1 x * g 1 x + G n (F x) * h 1 x) + (G' n (F x) * g 2 x * g 2 x + G n (F x) * h 2 x)) / 2 + …
        linarith [q 0, q 1, q 2]
    rw [integral_add (by exact iQ.add iS) iI, integral_add iQ iS, integral_const_mul, integral_div,
      integral_finsetSum _ fun k _ => iD k] at this
    --> this : … ≤ ((E' - 1 / 2) * ∫ (a : Space), ψ a ^ 2) + (∑ i, ∫ (a : Space), D i a ∂volume) / 2 + ∫ (a : Space), I n a
    simp only [zD, Finset.sum_const_zero] at this
    --> this : … ≤ … + 0 / 2 + ∫ (a : Space), I n a
    linarith [claim ψ hψ sψ u]
  have := ge_of_tendsto' (tendsto_integral_of_dominated_convergence (f := fun x => (E - E') * F x ^ 2) B me iB
    (fun n => .of_forall (le n)) (.of_forall fun x => by
      --> x : Space  ⊢ Tendsto (fun n => I n x) atTop (𝓝 ((E - E') * F x ^ 2))
      convert (((lim (F x)).const_mul (F x)).const_mul (E - 1 / 2 - potential x)).sub
        (((lim (F x)).pow 2).const_mul (E' - 1 / 2 - potential x)) using 2
      --> ⊢ (E - E') * F x ^ 2 = (E - 1 / 2 - potential x) * (F x * F x) - (E' - 1 / 2 - potential x) * F x ^ 2
      ring)) key
  --> this : 0 ≤ ∫ (a : Space), (E - E') * F a ^ 2 ∂volume
  obtain ⟨x, hx⟩ := ne
  --> x : Space;  hx : F x ≠ 0
  have p : 0 < ∫ x, F x ^ 2 := integral_pos_of_integrable_nonneg_nonzero (x := x) (by fun_prop) iF
    (fun x => sq_nonneg _) (pow_ne_zero _ hx)
  rw [integral_const_mul] at this
  --> this : 0 ≤ (E - E') * ∫ (a : Space), F a ^ 2 ∂volume
  nlinarith

end Atom
end

/-! ## Prolate spheroidal coordinates -/

noncomputable section
namespace Atom
open Filter Topology
open scoped ContDiff

/-- `a` and `b` are the first two derivatives of `f` at `x`. -/
def Jet (f : ℝ → ℝ) (x a b : ℝ) : Prop :=
  ∃ f' : ℝ → ℝ, (∀ᶠ t in 𝓝 x, HasDerivAt f (f' t) t) ∧ f' x = a ∧ HasDerivAt f' b x

namespace Jet
variable {f g : ℝ → ℝ} {x a b a' b' : ℝ}
lemma first (h : Jet f x a b) : HasDerivAt f a x := by
  obtain ⟨f', h, rfl, -⟩ := h; /-> f' : ℝ → ℝ;  h : ∀ᶠ (t : ℝ) in 𝓝 x, HasDerivAt f (f' t) t  ⊢ HasDerivAt f (f' x) x -/ exact h.self_of_nhds
lemma second (h : Jet f x a b) : deriv (deriv f) x = b := by
  obtain ⟨f', h, rfl, k⟩ := h
  --> f' : ℝ → ℝ;  h : ∀ᶠ (t : ℝ) in 𝓝 x, HasDerivAt f (f' t) t;  k : HasDerivAt f' b x
  exact (k.congr_of_eventuallyEq (h.mono fun t ht => ht.deriv)).deriv
lemma const (c x : ℝ) : Jet (fun _ => c) x 0 0 :=
  ⟨fun _ => 0, .of_forall fun _ => hasDerivAt_const _ _, rfl, hasDerivAt_const _ _⟩
lemma var (x : ℝ) : Jet (fun t => t) x 1 0 :=
  ⟨fun _ => 1, .of_forall fun _ => hasDerivAt_id _, rfl, hasDerivAt_const _ _⟩
lemma add (h : Jet f x a b) (k : Jet g x a' b') : Jet (fun t => f t + g t) x (a + a') (b + b') := by
  obtain ⟨f', h, rfl, h'⟩ := h; obtain ⟨g', k, rfl, k'⟩ := k
  exact ⟨fun t => f' t + g' t, (h.and k).mono fun t e => e.1.add e.2, rfl, h'.add k'⟩
lemma mul (h : Jet f x a b) (k : Jet g x a' b') :
    Jet (fun t => f t * g t) x (a * g x + f x * a') (b * g x + 2 * a * a' + f x * b') := by
  obtain ⟨f', h, rfl, h'⟩ := h; obtain ⟨g', k, rfl, k'⟩ := k
  --> f' : ℝ → ℝ;  h : ∀ᶠ (t : ℝ) in 𝓝 x, HasDerivAt f (f' t) t;  h' : HasDerivAt f' b x;  g' : ℝ → ℝ
  --> k : ∀ᶠ (t : ℝ) in 𝓝 x, HasDerivAt g (g' t) t;  k' : HasDerivAt g' b' x
  --> ⊢ Jet (fun t => f t * g t) x (f' x * g x + f x * g' x) (b * g x + 2 * f' x * g' x + f x * b')
  exact ⟨fun t => f' t * g t + f t * g' t, (h.and k).mono fun t e => e.1.mul e.2, rfl,
    ((h'.fun_mul k.self_of_nhds).fun_add (h.self_of_nhds.fun_mul k')).congr_deriv (by ring)⟩
lemma comp (k : Jet g x a' b') (h : Jet f (g x) a b) : Jet (fun t => f (g t)) x (a * a') (b * a' ^ 2 + a * b') := by
  obtain ⟨f', h, rfl, h'⟩ := h; obtain ⟨g', k, rfl, k'⟩ := k
  --> f' : ℝ → ℝ;  h : ∀ᶠ (t : ℝ) in 𝓝 (g x), HasDerivAt f (f' t) t;  h' : HasDerivAt f' b (g x)
  --> g' : ℝ → ℝ;  k : ∀ᶠ (t : ℝ) in 𝓝 x, HasDerivAt g (g' t) t;  k' : HasDerivAt g' b' x
  --> ⊢ Jet (fun t => f (g t)) x (f' (g x) * g' x) (b * g' x ^ 2 + f' (g x) * b')
  exact ⟨fun t => f' (g t) * g' t, ((k.self_of_nhds.continuousAt.eventually h).and k).mono fun t e => e.1.comp t e.2, rfl,
    ((h'.comp x k.self_of_nhds).fun_mul k').congr_deriv (by simp only [Function.comp]; /-> ⊢ b * g' x * g' x + f' (g x) * b' = b * g' x ^ 2 + f' (g x) * b' -/ ring)⟩
lemma exp (x : ℝ) : Jet Real.exp x (Real.exp x) (Real.exp x) :=
  ⟨Real.exp, .of_forall Real.hasDerivAt_exp, rfl, Real.hasDerivAt_exp x⟩
lemma recip (c : ℝ) (h : x ≠ 0) : Jet (fun t => c / t) x (-c / x ^ 2) (2 * c / x ^ 3) :=
  ⟨fun t => -c / t ^ 2, (eventually_ne_nhds h).mono fun t ht =>
    ((hasDerivAt_const t c).fun_div (hasDerivAt_id' t) ht).congr_deriv (by ring), rfl,
    ((hasDerivAt_const x (-c)).fun_div (hasDerivAt_pow 2 x) (by positivity)).congr_deriv (by simp; /-> ⊢ c * (2 * x) / (x ^ 2) ^ 2 = 2 * c / x ^ 3 -/ field_simp)⟩
lemma congr (h : Jet f x a b) (e : ∀ t, f t = g t) : Jet g x a b := funext e ▸ h
lemma sum {f : ℕ → ℝ → ℝ} {a b : ℕ → ℝ} (n : ℕ) (h : ∀ i, Jet (f i) x (a i) (b i)) :
    Jet (fun t => ∑ i ∈ Finset.range n, f i t) x (∑ i ∈ Finset.range n, a i) (∑ i ∈ Finset.range n, b i) := by
  induction n with
  --> ⊢ Jet (fun t => ∑ i ∈ Finset.range 0, f i t) x (∑ i ∈ Finset.range 0, a i) (∑ i ∈ Finset.range 0, b i)
  | zero => simpa using const 0 x
  --> ih : Jet (fun t => ∑ i ∈ Finset.range n, f i t) x (∑ i ∈ Finset.range n, a i) (∑ i ∈ Finset.range n, b i)
  --> ⊢ Jet (fun t => ∑ i ∈ Finset.range (n + 1), f i t) x (∑ i ∈ Finset.range (n + 1), a i) (∑ i ∈ Finset.range (n + 1), b i)
  | succ n ih => simpa only [Finset.sum_range_succ] using ih.add (h n)
end Jet

def Sm (Φ : ℝ × ℝ → ℝ) : Prop := ∀ q : ℝ × ℝ, 0 < q.1 → ContDiffAt ℝ ∞ Φ q
def dx (Φ : ℝ × ℝ → ℝ) (q : ℝ × ℝ) : ℝ := fderiv ℝ Φ q (1, 0)
def dy (Φ : ℝ × ℝ → ℝ) (q : ℝ × ℝ) : ℝ := fderiv ℝ Φ q (0, 1)

namespace Sm
variable {Φ : ℝ × ℝ → ℝ} (h : Sm Φ)
include h
lemma x : Sm (dx Φ) := fun q p => ((h q p).fderiv_right (m := ∞) (by simp)).clm_apply contDiffAt_const
lemma y : Sm (dy Φ) := fun q p => ((h q p).fderiv_right (m := ∞) (by simp)).clm_apply contDiffAt_const
lemma chain {u v : ℝ → ℝ} {a b t : ℝ} (hu : HasDerivAt u a t) (hv : HasDerivAt v b t) (p : 0 < u t) :
    HasDerivAt (fun t => Φ (u t, v t)) (dx Φ (u t, v t) * a + dy Φ (u t, v t) * b) t := by
  refine (((h (u t, v t) p).differentiableAt (by simp)).hasFDerivAt.comp_hasDerivAt t (hu.prodMk hv)).congr_deriv ?_
  --> ⊢ (fderiv ℝ Φ (u t, v t)) (a, b) = dx Φ (u t, v t) * a + dy Φ (u t, v t) * b
  rw [show (a, b) = a • ((1, 0) : ℝ × ℝ) + b • (0, 1) by simp, map_add, map_smul, map_smul]
  --> ⊢ a • (fderiv ℝ Φ (u t, v t)) (1, 0) + b • (fderiv ℝ Φ (u t, v t)) (0, 1) = …
  simp [dx, dy, mul_comm]
lemma jx {x : ℝ} (p : 0 < x) (y : ℝ) : Jet (fun t => Φ (t, y)) x (dx Φ (x, y)) (dx (dx Φ) (x, y)) :=
  ⟨fun t => dx Φ (t, y), (eventually_gt_nhds p).mono fun t p => by simpa using h.chain (hasDerivAt_id' t) (hasDerivAt_const t y) p,
    rfl, by simpa using h.x.chain (hasDerivAt_id' x) (hasDerivAt_const x y) p⟩
lemma jy {x : ℝ} (p : 0 < x) (y : ℝ) : Jet (fun t => Φ (x, t)) y (dy Φ (x, y)) (dy (dy Φ) (x, y)) :=
  ⟨fun t => dy Φ (x, t), .of_forall fun t => by simpa using h.chain (hasDerivAt_const t x) (hasDerivAt_id' t) p,
    rfl, by simpa using h.y.chain (hasDerivAt_const y x) (hasDerivAt_id' y) p⟩
end Sm

/-- `2 d² (ξ² - η²) (H - E) (η v)`, where `E = -P / (2 d²) - 1 / (4 d)`, at `ξ = x` and `η = y`. -/
def op (d P : ℝ) (v : ℝ × ℝ → ℝ) (x y : ℝ) : ℝ :=
  -y * ((x ^ 2 - 1) * deriv (deriv fun t => v (t, y)) x + 2 * x * deriv (fun t => v (t, y)) x)
  - (y * (1 - y ^ 2) * deriv (deriv fun t => v (x, t)) y + (2 - 4 * y ^ 2) * deriv (fun t => v (x, t)) y)
  + (2 * y - 4 * d * y ^ 2 - d / 2 * (x - y ^ 2 / x) + P * (x ^ 2 - y ^ 2) * y) * v (x, y)

lemma op_eq {d P x y a b a' b' : ℝ} {v : ℝ × ℝ → ℝ} (h : Jet (fun t => v (t, y)) x a b) (k : Jet (fun t => v (x, t)) y a' b') :
    op d P v x y = -y * ((x ^ 2 - 1) * b + 2 * x * a) - (y * (1 - y ^ 2) * b' + (2 - 4 * y ^ 2) * a')
      + (2 * y - 4 * d * y ^ 2 - d / 2 * (x - y ^ 2 / x) + P * (x ^ 2 - y ^ 2) * y) * v (x, y) := by
  rw [op, h.second, k.second, h.first.deriv, k.first.deriv]

def rr (c : ℝ) (x : Space) : ℝ := ‖x - pt c‖
def nn (c : ℝ) (k : Fin 3) (x : Space) : ℝ := (x k - pt c k) / rr c x

lemma rr_sq (c x) : rr c x ^ 2 = x 0 ^ 2 + x 1 ^ 2 + (x 2 - c) ^ 2 := by
  simp [rr, EuclideanSpace.norm_sq_eq, Fin.sum_univ_three, pt]
lemma rr_pos {c x} (h : x ≠ pt c) : 0 < rr c x := norm_pos_iff.2 (sub_ne_zero.2 h)

lemma pd_rr {c x} (k) (h : x ≠ pt c) : PD k (rr c) (nn c k x) x := by
  have a := (((((hasDerivAt_id' (0 : ℝ)).smul_const (ee k)).const_add x).sub_const (pt c)).norm_sq).sqrt
    (by simpa using sub_ne_zero.2 h)
  --> a : HasDerivAt (fun y => √(‖x + y • ee k - pt c‖ ^ 2)) (2 * inner ℝ (x + 0 • ee k - pt c) (1 • ee k) / (2 * √(‖x + 0 • ee k - pt c‖ ^ 2))) 0
  simp only [Real.sqrt_sq (norm_nonneg _)] at a
  --> a : HasDerivAt (fun y => ‖x + y • ee k - pt c‖) (… / (2 * ‖x + 0 • ee k - pt c‖)) 0
  refine a.congr_deriv ?_
  --> ⊢ 2 * inner ℝ (x + 0 • ee k - pt c) (1 • ee k) / (2 * ‖x + 0 • ee k - pt c‖) = nn c k x
  simp [nn, rr, ee, EuclideanSpace.inner_single_right, mul_div_mul_left]

lemma pd_nn {c x} (k) (h : x ≠ pt c) : PD k (nn c k) ((1 - nn c k x * nn c k x) * (rr c x)⁻¹) x := by
  have p := (rr_pos h).ne'
  --> p : rr c x ≠ 0
  have a : PD k (fun x => x k - pt c k) 1 x := by
    exact (((hasDerivAt_id (0 : ℝ)).const_add (x k)).sub_const (pt c k)).congr_of_eventuallyEq (.of_forall fun t => by simp [ee])
  refine (a.fun_div (pd_rr k h) (by simpa using p)).congr_deriv ?_
  --> ⊢ (1 * rr c (x + 0 • ee k) - (fun x => x.ofLp k - (pt c).ofLp k) (x + 0 • ee k) * nn c k x) / rr c (x + 0 • ee k) ^ 2 = (1 - nn c k x * nn c k x) * (rr c x)⁻¹
  simp only [zero_smul, add_zero, nn]; /-> ⊢ (1 * rr c x - (x.ofLp k - (pt c).ofLp k) * ((x.ofLp k - (pt c).ofLp k) / rr c x)) / rr c x ^ 2 = (1 - (x.ofLp k - (pt c).ofLp k) / rr c x * ((x.ofLp k - (pt c).ofLp k) / rr c x)) * (rr c x)⁻¹ -/ field_simp

/-- `co 1` is `ξ`, and `co (-1)` is `η`. The other two are their partial derivatives. -/
def co (s : ℝ) (x : Space) : ℝ := (rr (-height) x + s * rr height x) * (2 * height)⁻¹
def co1 (s : ℝ) (k : Fin 3) (x : Space) : ℝ := (nn (-height) k x + s * nn height k x) * (2 * height)⁻¹
def co2 (s : ℝ) (k : Fin 3) (x : Space) : ℝ :=
  ((1 - nn (-height) k x * nn (-height) k x) * (rr (-height) x)⁻¹
    + s * ((1 - nn height k x * nn height k x) * (rr height x)⁻¹)) * (2 * height)⁻¹
def qq (x : Space) : ℝ × ℝ := (co 1 x, co (-1) x)

lemma pd_co (s k) {x} (o : Off x) : PD k (co s) (co1 s k x) x :=
  ((pd_rr k o.2).fun_add ((pd_rr k o.1).const_mul s)).mul_const _
lemma pd_co1 (s k) {x} (o : Off x) : PD k (co1 s k) (co2 s k x) x :=
  ((pd_nn k o.2).fun_add ((pd_nn k o.1).const_mul s)).mul_const _
@[fun_prop] lemma co_cont (s) : Continuous (co s) := by unfold co rr; /-> ⊢ Continuous fun x => (‖x - pt (-height)‖ + s * ‖x - pt height‖) * (2 * height)⁻¹ -/ fun_prop

lemma co_facts (x : Space) : rr height x = height * (co 1 x - co (-1) x) ∧
    rr (-height) x = height * (co 1 x + co (-1) x) ∧ x 2 = height * co 1 x * co (-1) x := by
  have := height_pos
  --> this : 0 < height
  refine ⟨?_, ?_, ?_⟩ <;> unfold co <;> field_simp
  --> ⊢ rr height x * 2 = rr (-height) x + rr height x - (rr (-height) x + -rr height x)
  · ring
  --> ⊢ rr (-height) x * 2 = rr (-height) x + rr height x + (rr (-height) x + -rr height x)
  · ring
  --> ⊢ x.ofLp 2 * height * 2 ^ 2 = (rr (-height) x + rr height x) * (rr (-height) x + -rr height x)
  · linarith [rr_sq height x, rr_sq (-height) x]

lemma co_range (x : Space) : 1 ≤ co 1 x ∧ co (-1) x ≤ 1 := by
  have p := height_pos
  --> p : 0 < height
  have e : ‖pt height - pt (-height)‖ = 2 * height :=
    (sq_eq_sq₀ (norm_nonneg _) (by positivity)).1 ((rr_sq (-height) (pt height)).trans (by simp [pt]; /-> ⊢ (height + height) ^ 2 = (2 * height) ^ 2 -/ ring))
  have a := norm_sub_le_norm_sub_add_norm_sub (pt height) x (pt (-height))
  --> a : ‖pt height - pt (-height)‖ ≤ ‖pt height - x‖ + ‖x - pt (-height)‖
  have b := norm_sub_le_norm_sub_add_norm_sub x (pt height) (pt (-height))
  --> b : ‖x - pt (-height)‖ ≤ ‖x - pt height‖ + ‖pt height - pt (-height)‖
  rw [norm_sub_rev _ x] at a
  --> a : ‖pt height - pt (-height)‖ ≤ ‖x - pt height‖ + ‖x - pt (-height)‖
  obtain ⟨u, v, -⟩ := co_facts x
  --> u : rr height x = height * (co 1 x - co (-1) x);  v : rr (-height) x = height * (co 1 x + co (-1) x)
  unfold rr at u v
  --> u : ‖x - pt height‖ = height * (co 1 x - co (-1) x)
  --> v : ‖x - pt (-height)‖ = height * (co 1 x + co (-1) x)
  constructor <;> nlinarith
lemma xi_pos (x) : 0 < co 1 x := by linarith [(co_range x).1]
lemma eta_pos (x : Space) : 0 < x 2 ↔ 0 < co (-1) x := by
  rw [(co_facts x).2.2]; /-> ⊢ 0 < height * co 1 x * co (-1) x ↔ 0 < co (-1) x -/ exact mul_pos_iff_of_pos_left (mul_pos height_pos (xi_pos x))

lemma Sm.cont {Φ} (h : Sm Φ) : Continuous fun x => Φ (qq x) :=
  continuous_iff_continuousAt.2 fun x => (h (qq x) (xi_pos x)).continuousAt.comp (by unfold qq; /-> ⊢ ContinuousAt (fun x => (co 1 x, co (-1) x)) x -/ fun_prop)
lemma Sm.pd {Φ} (h : Sm Φ) (k) {x} (o : Off x) :
    PD k (fun x => Φ (qq x)) (dx Φ (qq x) * co1 1 k x + dy Φ (qq x) * co1 (-1) k x) x :=
  (h.chain (pd_co 1 k o) (pd_co (-1) k o) (xi_pos _)).congr_deriv (by simp [qq])

/-- Multiplying by `w` preserves local integrability. -/
def Mult (w : Space → ℝ) : Prop := ∀ g : Space → ℝ, LocallyIntegrable g → LocallyIntegrable fun x => w x * g x
lemma Mult.add {v w} (a : Mult v) (b : Mult w) : Mult fun x => v x + w x := fun g i => by
  --> ⊢ LocallyIntegrable (fun x => (fun x => v x + w x) x * g x) volume
  simp only [add_mul]; /-> ⊢ LocallyIntegrable (fun x => v x * g x + w x * g x) volume -/ exact (a g i).add (b g i)
lemma Mult.sub {v w} (a : Mult v) (b : Mult w) : Mult fun x => v x - w x := fun g i => by
  --> ⊢ LocallyIntegrable (fun x => (fun x => v x - w x) x * g x) volume
  simp only [sub_mul]; /-> ⊢ LocallyIntegrable (fun x => v x * g x - w x * g x) volume -/ exact (a g i).sub (b g i)
lemma Mult.mul {v w} (a : Mult v) (b : Mult w) : Mult fun x => v x * w x := fun g i => by
  --> ⊢ LocallyIntegrable (fun x => (fun x => v x * w x) x * g x) volume
  simp only [mul_assoc]; /-> ⊢ LocallyIntegrable (fun x => v x * (w x * g x)) volume -/ exact a _ (b g i)
lemma Mult.li {v} (a : Mult v) : LocallyIntegrable v := by simpa using a _ (locallyIntegrable_const 1)
lemma Mult.cont {v} (c : Continuous v) : Mult v := fun g i =>
  locallyIntegrableOn_univ.1 ((i.locallyIntegrableOn _).continuousOn_mul c.continuousOn isOpen_univ.isLocallyClosed)
lemma Mult.const (c : ℝ) : Mult fun _ => c := .cont continuous_const
lemma mult_nn (c k) : Mult (nn c k) := fun g i => by
  --> ⊢ LocallyIntegrable (fun x => nn c k x * g x) volume
  refine i.mono ((Measurable.aestronglyMeasurable (by unfold nn rr; fun_prop)).mul i.aestronglyMeasurable) (.of_forall fun x => ?_)
  --> x : Space  ⊢ ‖nn c k x * g x‖ ≤ ‖g x‖
  rw [norm_mul]; refine mul_le_of_le_one_left (norm_nonneg _) ?_
  --> ⊢ ‖nn c k x‖ ≤ 1
  rw [nn, norm_div, rr, norm_norm]
  --> ⊢ ‖x.ofLp k - (pt c).ofLp k‖ / ‖x - pt c‖ ≤ 1
  exact div_le_one_of_le₀ (PiLp.norm_apply_le (x - pt c) k) (norm_nonneg _)

def grad (Φ : ℝ × ℝ → ℝ) (k x) := dx Φ (qq x) * co1 1 k x + dy Φ (qq x) * co1 (-1) k x
def hess (Φ : ℝ × ℝ → ℝ) (k x) := (grad (dx Φ) k x * co1 1 k x + dx Φ (qq x) * co2 1 k x) +
  (grad (dy Φ) k x * co1 (-1) k x + dy Φ (qq x) * co2 (-1) k x)

lemma Sm.nice {Φ} (h : Sm Φ) : Nice (fun x => Φ (qq x)) (grad Φ) (hess Φ) := by
  have m1 : ∀ s k, Mult (co1 s k) := fun s k => ((mult_nn _ k).add ((Mult.const s).mul (mult_nn _ k))).mul (.const _)
  have mg : ∀ {Φ}, Sm Φ → ∀ k, Mult (grad Φ k) := fun h k =>
    ((Mult.cont h.x.cont).mul (m1 _ k)).add ((Mult.cont h.y.cont).mul (m1 _ k))
  have l2 : ∀ s k, LocallyIntegrable (co2 s k) := fun s k => by
    --> s : ℝ;  k : Fin 3  ⊢ LocallyIntegrable (co2 s k) volume
    have a := fun c => (Mult.const 1).sub ((mult_nn c k).mul (mult_nn c k)) _ (li_inv (pt c))
    --> a : ∀ (c : ℝ), LocallyIntegrable (fun x => (fun x => 1 - nn c k x * nn c k x) x * ‖x - pt c‖⁻¹) volume
    unfold co2; simp only [mul_comm _ (2 * height)⁻¹]
    --> ⊢ LocallyIntegrable (fun x => (2 * height)⁻¹ * ((1 - nn (-height) k x * nn (-height) k x) * (rr (-height) x)⁻¹ + s * ((1 - nn height k x * nn height k x) * (rr height x)⁻¹))) volume
    exact Mult.const _ _ ((a _).add (Mult.const s _ (a _)))
  refine ⟨h.cont, fun x o => (h (qq x) (xi_pos x)).comp x ?_, fun k x o => h.pd k o, fun k x o => ?_,
    fun k => (mg h k).li, fun k => by simpa only [sq] using ((mg h k).mul (mg h k)).li, fun k => ?_⟩
  --> x : Space;  o : Off x  ⊢ ContDiffAt ℝ ∞ qq x
  · have a : ∀ c, x ≠ pt c → ContDiffAt ℝ ∞ (rr c) x := fun c n =>
      (contDiffAt_id.sub contDiffAt_const).norm ℝ (sub_ne_zero.2 n)
    have b := a _ o.1; have c := a _ o.2
    --> b : ContDiffAt ℝ ∞ (rr height) x;  c : ContDiffAt ℝ ∞ (rr (-height)) x
    unfold qq co; /-> ⊢ ContDiffAt ℝ ∞ (fun x => ((rr (-height) x + 1 * rr height x) * (2 * height)⁻¹, (rr (-height) x + -1 * rr height x) * (2 * height)⁻¹)) x -/ fun_prop
  --> k : Fin 3;  x : Space;  o : Off x  ⊢ PD k (grad Φ k) (hess Φ k x) x
  · exact (((h.x.pd k o).fun_mul (pd_co1 1 k o)).fun_add ((h.y.pd k o).fun_mul (pd_co1 (-1) k o))).congr_deriv
      (by simp [hess, grad])
  --> k : Fin 3  ⊢ LocallyIntegrable (hess Φ k) volume
  · exact (((mg h.x k).mul (m1 _ k)).li.add (Mult.cont h.x.cont _ (l2 _ k))).add
      (((mg h.y k).mul (m1 _ k)).li.add (Mult.cont h.y.cont _ (l2 _ k)))

lemma laplacian (Φ) {x} (o : Off x) : rr height x * rr (-height) x * ∑ k, hess Φ k x =
    (co 1 x ^ 2 - 1) * dx (dx Φ) (qq x) + 2 * co 1 x * dx Φ (qq x)
      + (1 - co (-1) x ^ 2) * dy (dy Φ) (qq x) - 2 * co (-1) x * dy Φ (qq x) := by
  have a := (rr_pos o.1).ne'; have b := (rr_pos o.2).ne'; have p := height_pos.ne'
  --> a : rr height x ≠ 0;  b : rr (-height) x ≠ 0;  p : height ≠ 0
  have n1 : ∀ c, rr c x ≠ 0 → ∑ k, nn c k x * nn c k x = 1 := fun c h => by
    --> c : ℝ;  h : rr c x ≠ 0  ⊢ ∑ k, nn c k x * nn c k x = 1
    simp [nn, Fin.sum_univ_three, pt]; field_simp; /-> ⊢ x.ofLp 0 ^ 2 + x.ofLp 1 ^ 2 + (x.ofLp 2 - c) ^ 2 = rr c x ^ 2 -/ linarith [rr_sq c x]
  have n2 : ∑ k, nn height k x * nn (-height) k x =
      (rr height x ^ 2 + rr (-height) x ^ 2 - 4 * height ^ 2) / (2 * rr height x * rr (-height) x) := by
    simp [nn, Fin.sum_univ_three, pt]; field_simp; /-> ⊢ (x.ofLp 0 ^ 2 + x.ofLp 1 ^ 2 + (x.ofLp 2 - height) * (x.ofLp 2 + height)) * 2 = … - height ^ 2 * 4 -/ linarith [rr_sq height x, rr_sq (-height) x]
  have n3 := n1 _ a; have n4 := n1 _ b
  --> n3 : ∑ k, nn height k x * nn height k x = 1;  n4 : ∑ k, nn (-height) k x * nn (-height) k x = 1
  have c1 : ∀ s t, ∑ k, co1 s k x * co1 t k x = (1 + s * t + (s + t) * ∑ k, nn height k x * nn (-height) k x) / (2 * height) ^ 2 := by
    intro s t; simp only [Fin.sum_univ_three, co1] at n3 n4 ⊢
    --> s t : ℝ
    --> n3 : nn height 0 x * nn height 0 x + nn height 1 x * nn height 1 x + nn height 2 x * nn height 2 x = 1
    --> n4 : nn (-height) 0 x * nn (-height) 0 x + nn (-height) 1 x * nn (-height) 1 x + nn (-height) 2 x * nn (-height) 2 x = 1
    --> ⊢ (long)
    linear_combination (n4 + s * t * n3) / (2 * height) ^ 2
  have c2 : ∀ s, ∑ k, co2 s k x = (1 / rr (-height) x + s / rr height x) / height := by
    intro s; simp only [Fin.sum_univ_three, co2] at n3 n4 ⊢
    --> s : ℝ
    --> n3 : nn height 0 x * nn height 0 x + nn height 1 x * nn height 1 x + nn height 2 x * nn height 2 x = 1
    --> n4 : nn (-height) 0 x * nn (-height) 0 x + nn (-height) 1 x * nn (-height) 1 x + nn (-height) 2 x * nn (-height) 2 x = 1
    --> ⊢ (long)
    linear_combination -(n4 / rr (-height) x + s * n3 / rr height x) / (2 * height)
  have : ∑ k, hess Φ k x = dx (dx Φ) (qq x) * ∑ k, co1 1 k x * co1 1 k x
      + (dy (dx Φ) (qq x) + dx (dy Φ) (qq x)) * ∑ k, co1 1 k x * co1 (-1) k x
      + dy (dy Φ) (qq x) * ∑ k, co1 (-1) k x * co1 (-1) k x + dx Φ (qq x) * ∑ k, co2 1 k x + dy Φ (qq x) * ∑ k, co2 (-1) k x := by
    simp only [Fin.sum_univ_three, hess, grad]; ring
  rw [this]; simp only [c1, c2, n2, co]; field_simp; ring

def energy (P : ℝ) : ℝ := 1 / 2 - P / (2 * height ^ 2) - 1 / (4 * height)

lemma local_energy {v} (h : Sm v) : ∃ g k, Nice (fun x => co (-1) x * v (qq x)) g k ∧ ∀ P x, Off x → 0 < co (-1) x → ∃ w > 0,
    -(∑ i, k i x) / 2 + potential x * (co (-1) x * v (qq x)) - (energy P - 1 / 2) * (co (-1) x * v (qq x))
      = w * op height P v (co 1 x) (co (-1) x) := by
  have s : Sm fun q => q.2 * v q := fun q p => contDiffAt_snd.mul (h q p)
  refine ⟨_, _, s.nice, fun P x o yp => ?_⟩
  --> P : ℝ;  x : Space;  o : Off x;  yp : 0 < co (-1) x
  --> ⊢ ∃ w > 0, (-∑ i, hess (fun q => q.2 * v q) i x) / 2 + … - … = …
  have a := rr_pos o.1; have b := rr_pos o.2; have p := height_pos; have xp := xi_pos x
  --> a : 0 < rr height x;  b : 0 < rr (-height) x;  p : 0 < height;  xp : 0 < co 1 x
  refine ⟨1 / (2 * rr height x * rr (-height) x), by positivity, ?_⟩
  --> ⊢ … = 1 / (2 * rr height x * rr (-height) x) * op height P v (co 1 x) (co (-1) x)
  have l := laplacian (fun q => q.2 * v q) o
  --> l : rr height x * rr (-height) x * ∑ k, hess (fun q => q.2 * v q) k x = (co 1 x ^ 2 - 1) * dx (dx fun q => q.2 * v q) (qq x) + 2 * co 1 x * dx (fun q => q.2 * v q) (qq x) + (1 - co (-1) x ^ 2) * dy (dy fun q => q.2 * v q) (qq x) - 2 * co (-1) x * dy (fun q => q.2 * v q) (qq x)
  rw [mul_comm, ← eq_div_iff (by positivity)] at l
  --> l : ∑ k, hess (fun q => q.2 * v q) k x = (… - …) / (rr height x * rr (-height) x)
  have j1 := (Jet.const (co (-1) x) _).mul (h.jx xp (co (-1) x))
  --> j1 : Jet (fun t => co (-1) x * v (t, co (-1) x)) (co 1 x) (0 * v (co 1 x, co (-1) x) + co (-1) x * dx v (co 1 x, co (-1) x)) (0 * v (co 1 x, co (-1) x) + 2 * 0 * dx v (co 1 x, co (-1) x) + co (-1) x * dx (dx v) (co 1 x, co (-1) x))
  have j2 := (Jet.var _).mul (h.jy xp (co (-1) x))
  --> j2 : Jet (fun t => t * v (co 1 x, t)) (co (-1) x) (1 * v (co 1 x, co (-1) x) + co (-1) x * dy v (co 1 x, co (-1) x)) (0 * v (co 1 x, co (-1) x) + 2 * 1 * dy v (co 1 x, co (-1) x) + co (-1) x * dy (dy v) (co 1 x, co (-1) x))
  have k1 := s.jx xp (co (-1) x); have k2 := s.jy xp (co (-1) x)
  --> k1 : Jet (fun t => (t, co (-1) x).2 * v (t, co (-1) x)) (co 1 x) (dx (fun q => q.2 * v q) (co 1 x, co (-1) x)) (dx (dx fun q => q.2 * v q) (co 1 x, co (-1) x))
  --> k2 : Jet (fun t => (co 1 x, t).2 * v (co 1 x, t)) (co (-1) x) (dy (fun q => q.2 * v q) (co 1 x, co (-1) x)) (dy (dy fun q => q.2 * v q) (co 1 x, co (-1) x))
  rw [l, op_eq (h.jx xp _) (h.jy xp _), potential_eq, ← rr, ← rr]
  simp only [qq, k1.first.unique j1.first, k2.first.unique j2.first, k1.second.symm.trans j1.second,
    k2.second.symm.trans j2.second, energy]
  obtain ⟨e1, e2, e3⟩ := co_facts x
  --> e1 : rr height x = height * (co 1 x - co (-1) x);  e2 : rr (-height) x = height * (co 1 x + co (-1) x)
  --> e3 : x.ofLp 2 = height * co 1 x * co (-1) x  ⊢ (long)
  have n1 : co 1 x - co (-1) x ≠ 0 := right_ne_zero_of_mul (e1 ▸ a.ne')
  have n2 : co 1 x + co (-1) x ≠ 0 := right_ne_zero_of_mul (e2 ▸ b.ne')
  rw [e1, e2, e3]
  field_simp; ring

theorem lower_of {v P} (h : Sm v) (good : ∀ x y, 1 ≤ x → 0 ≤ y → y ≤ 1 → 0 < v (x, y) ∧ 0 ≤ op height P v x y)
    {E} (le : E ≤ energy P) : Claim E := by
  obtain ⟨g, k, N, l⟩ := local_energy h
  --> g k : Fin 3 → Space → ℝ;  N : Nice (fun x => co (-1) x * v (qq x)) g k
  --> l : ∀ (P : ℝ) (x : Space), Off x → 0 < co (-1) x → ∃ w > 0, (-∑ i, k i x) / 2 + potential x * (co (-1) x * v (qq x)) - (energy P - 1 / 2) * (co (-1) x * v (qq x)) = w * op height P v (co 1 x) (co (-1) x)
  have G := fun x (p : 0 < x 2) => good _ _ (co_range x).1 ((eta_pos x).1 p).le (co_range x).2
  --> G : ∀ (x : Space), 0 < x.ofLp 2 → 0 < v (co 1 x, co (-1) x) ∧ 0 ≤ op height P v (co 1 x) (co (-1) x)
  have pos : ∀ x : Space, 0 < x 2 → 0 < co (-1) x * v (qq x) := fun x p => mul_pos ((eta_pos x).1 p) (G x p).1
  refine barta N pos fun x o p => ?_
  --> x : Space;  o : Off x;  p : 0 < x.ofLp 2
  --> ⊢ (E - 1 / 2) * (co (-1) x * v (qq x)) ≤ (-∑ k_1, k k_1 x) / 2 + potential x * (co (-1) x * v (qq x))
  obtain ⟨w, w0, e⟩ := l P x o ((eta_pos x).1 p)
  --> w : ℝ;  w0 : w > 0
  --> e : (-∑ i, k i x) / 2 + potential x * (co (-1) x * v (qq x)) - (energy P - 1 / 2) * (co (-1) x * v (qq x)) = w * op height P v (co 1 x) (co (-1) x)
  linarith [mul_nonneg w0.le (G x p).2, mul_le_mul_of_nonneg_right le (pos x p).le]

theorem upper_of {v P} (h : Sm v) (good : ∀ x y, 1 ≤ x → 0 ≤ y → y ≤ 1 → 0 < v (x, y) → op height P v x y ≤ 0)
    (far : ∃ R, ∀ x y, 0 ≤ y → y ≤ 1 → 0 < v (x, y) → x ≤ R) (one : 0 < v (1, 1)) {E} (lt : energy P < E) : ¬Claim E := by
  obtain ⟨g, k, N, l⟩ := local_energy h
  --> g k : Fin 3 → Space → ℝ;  N : Nice (fun x => co (-1) x * v (qq x)) g k
  --> l : ∀ (P : ℝ) (x : Space), Off x → 0 < co (-1) x → ∃ w > 0, (-∑ i, k i x) / 2 + potential x * (co (-1) x * v (qq x)) - (energy P - 1 / 2) * (co (-1) x * v (qq x)) = w * op height P v (co 1 x) (co (-1) x)
  obtain ⟨R, far⟩ := far
  --> R : ℝ;  far : ∀ (x y : ℝ), 0 ≤ y → y ≤ 1 → 0 < v (x, y) → x ≤ R
  have c := h.cont; have p := height_pos
  --> c : Continuous fun x => v (qq x);  p : 0 < height
  let F x := max (co (-1) x) 0 * max (v (qq x)) 0
  have ne : ∀ x, F x ≠ 0 ↔ 0 < co (-1) x ∧ 0 < v (qq x) := fun x => by simp [F]
  have c1 : Continuous fun x => max (co (-1) x) 0 := by fun_prop
  have c2 : Continuous fun x => max (v (qq x)) 0 := c.max continuous_const
  refine barta_upper N lt (F := F) (c1.mul c2) ?_ ?_ ⟨pt height, ?_⟩ (fun x => by positivity) (fun x n => ?_) fun x o n => ?_
  --> ⊢ HasCompactSupport F
  · refine HasCompactSupport.of_support_subset_isCompact (isCompact_closedBall (pt height) (height * R)) fun x n => ?_
    --> x : Space;  n : x ∈ Function.support F  ⊢ x ∈ Metric.closedBall (pt height) (height * R)
    obtain ⟨a, b⟩ := (ne x).1 n
    --> a : 0 < co (-1) x;  b : 0 < v (qq x)
    rw [mem_closedBall_iff_norm, ← rr, (co_facts x).1]
    --> ⊢ height * (co 1 x - co (-1) x) ≤ height * R
    gcongr; /-> ⊢ co 1 x - co (-1) x ≤ R -/ linarith [far _ _ a.le (co_range x).2 b]
  --> ⊢ Continuous fun x => F x ^ 2 / x.ofLp 2
  · refine ((c1.mul (c2.pow 2)).div (continuous_const.mul (co_cont 1)) fun x => (mul_pos p (xi_pos x)).ne').congr fun x => ?_
    --> x : Space
    --> ⊢ ((fun x => max (co (-1) x) 0) * (fun x => max (v (qq x)) 0) ^ 2 / ((fun x => height) * co 1)) x = F x ^ 2 / x.ofLp 2
    simp only [F, Pi.mul_apply, Pi.div_apply, Pi.pow_apply, (co_facts x).2.2]
    --> ⊢ max (co (-1) x) 0 * max (v (qq x)) 0 ^ 2 / (height * co 1 x) = (max (co (-1) x) 0 * max (v (qq x)) 0) ^ 2 / (height * co 1 x * co (-1) x)
    rcases le_or_gt (co (-1) x) 0 with a | a
    --> a : co (-1) x ≤ 0
    · simp [a]
    --> a : 0 < co (-1) x
    · rw [max_eq_left a.le]; /-> ⊢ co (-1) x * max (v (qq x)) 0 ^ 2 / (height * co 1 x) = (co (-1) x * max (v (qq x)) 0) ^ 2 / (height * co 1 x * co (-1) x) -/ field_simp
  --> ⊢ F (pt height) ≠ 0
  · have e := (co_facts (pt height)).1
    --> e : rr height (pt height) = height * (co 1 (pt height) - co (-1) (pt height))
    obtain ⟨a, b⟩ := co_range (pt height)
    --> a : 1 ≤ co 1 (pt height);  b : co (-1) (pt height) ≤ 1
    simp [rr, p.ne'] at e
    --> e : co 1 (pt height) - co (-1) (pt height) = 0
    rw [ne, qq, show co 1 (pt height) = 1 by linarith, show co (-1) (pt height) = 1 by linarith]
    --> ⊢ 0 < 1 ∧ 0 < v (1, 1)
    exact ⟨one_pos, one⟩
  --> x : Space;  n : F x ≠ 0  ⊢ 0 < x.ofLp 2 ∧ F x = co (-1) x * v (qq x)
  · obtain ⟨a, b⟩ := (ne x).1 n
    --> a : 0 < co (-1) x;  b : 0 < v (qq x)
    exact ⟨(eta_pos x).2 a, by simp [F, a.le, b.le]⟩
  --> x : Space;  o : Off x;  n : F x ≠ 0
  --> ⊢ (-∑ k_1, k k_1 x) / 2 + potential x * (co (-1) x * v (qq x)) ≤ (energy P - 1 / 2) * (co (-1) x * v (qq x))
  · obtain ⟨a, b⟩ := (ne x).1 n
    --> a : 0 < co (-1) x;  b : 0 < v (qq x)
    obtain ⟨w, w0, e⟩ := l P x o a
    --> w : ℝ;  w0 : w > 0
    --> e : (-∑ i, k i x) / 2 + potential x * (co (-1) x * v (qq x)) - (energy P - 1 / 2) * (co (-1) x * v (qq x)) = w * op height P v (co 1 x) (co (-1) x)
    linarith [mul_nonpos_of_nonneg_of_nonpos w0.le (good _ _ (co_range x).1 a.le (co_range x).2 b)]

end Atom
end

/-! ## A barrier that absorbs the residual, and positivity by the maximum principle -/

noncomputable section
namespace Atom
open Filter Topology Set
open scoped ContDiff

lemma Jet.at_min {f : ℝ → ℝ} {x a b lo hi : ℝ} (h : Jet f x a b) (m : IsMinOn f (Icc lo hi) x) (l : lo ≤ x) (u : x ≤ hi) :
    0 ≤ (hi - x) * a ∧ 0 ≤ (lo - x) * a ∧ (lo < x → x < hi → a = 0 ∧ 0 ≤ b) := by
  have k : ∀ z ∈ Icc lo hi, 0 ≤ (z - x) * a := fun z hz => by
    --> z : ℝ;  hz : z ∈ Icc lo hi  ⊢ 0 ≤ (z - x) * a
    have := m.localize.hasFDerivWithinAt_nonneg h.first.hasFDerivAt.hasFDerivWithinAt
      (sub_mem_posTangentConeAt_of_segment_subset ((convex_Icc lo hi).segment_subset ⟨l, u⟩ hz))
    --> this : 0 ≤ (ContinuousLinearMap.toSpanSingleton ℝ a) (z - x)
    exact this
  refine ⟨k _ ⟨l.trans u, le_rfl⟩, k _ ⟨le_rfl, l.trans u⟩, fun l u => ?_⟩
  --> l : lo < x;  u : x < hi  ⊢ a = 0 ∧ 0 ≤ b
  have lm := m.isLocalMin (Icc_mem_nhds l u)
  --> lm : IsLocalMin f x
  refine ⟨lm.hasDerivAt_eq_zero h.first, not_lt.1 fun n => ?_⟩
  --> n : b < 0  ⊢ False
  have lx := isLocalMax_of_deriv_deriv_neg (h.second ▸ n) lm.deriv_eq_zero h.first.continuousAt
  --> lx : IsLocalMax f x
  have e : f =ᶠ[𝓝 x] fun _ => f x := (lm.and lx).mono fun t e => le_antisymm e.2 e.1
  --> e : f =ᶠ[𝓝 x] fun x_1 => f x
  have := e.deriv.deriv_eq
  --> this : deriv (deriv f) x = deriv (deriv fun x_1 => f x) x
  simp [h.second, n.ne] at this

lemma op_at_zero {d P x y : ℝ} {v} (h : Sm v) (nn : ∀ x y, 1 ≤ x → 0 ≤ y → y ≤ 1 → 0 ≤ v (x, y))
    (x1 : 1 ≤ x) (y0 : 0 ≤ y) (y1 : y ≤ 1) (z : v (x, y) = 0) : op d P v x y ≤ 0 := by
  have p : 0 < x := by linarith
  obtain ⟨a1, -, a3⟩ := (h.jx p y).at_min (lo := 1) (hi := x + 1) (fun t ht => z.trans_le (nn t y ht.1 y0 y1)) x1 (by linarith)
  --> a1 : 0 ≤ (x + 1 - x) * dx v (x, y);  a3 : 1 < x → x < x + 1 → dx v (x, y) = 0 ∧ 0 ≤ dx (dx v) (x, y)
  obtain ⟨b1, b2, b3⟩ := (h.jy p y).at_min (lo := 0) (hi := 1) (fun t ht => z.trans_le (nn x t x1 ht.1 ht.2)) y0 y1
  --> b1 : 0 ≤ (1 - y) * dy v (x, y);  b2 : 0 ≤ (0 - y) * dy v (x, y)
  --> b3 : 0 < y → y < 1 → dy v (x, y) = 0 ∧ 0 ≤ dy (dy v) (x, y)
  have A : 0 ≤ (x ^ 2 - 1) * dx (dx v) (x, y) + 2 * x * dx v (x, y) := by
    rcases x1.eq_or_lt with rfl | l
    --> x1 : 1 ≤ 1;  z : v (1, y) = 0;  p : 0 < 1;  a1 : 0 ≤ (1 + 1 - 1) * dx v (1, y)
    --> a3 : 1 < 1 → 1 < 1 + 1 → dx v (1, y) = 0 ∧ 0 ≤ dx (dx v) (1, y);  b1 : 0 ≤ (1 - y) * dy v (1, y)
    --> b2 : 0 ≤ (0 - y) * dy v (1, y);  b3 : 0 < y → y < 1 → dy v (1, y) = 0 ∧ 0 ≤ dy (dy v) (1, y)
    --> ⊢ 0 ≤ (1 ^ 2 - 1) * dx (dx v) (1, y) + 2 * 1 * dx v (1, y)
    · linarith
    --> l : 1 < x
    · obtain ⟨e, n⟩ := a3 l (by linarith)
      --> e : dx v (x, y) = 0;  n : 0 ≤ dx (dx v) (x, y)
      rw [e]; /-> ⊢ 0 ≤ (x ^ 2 - 1) * dx (dx v) (x, y) + 2 * x * 0 -/ linarith [mul_nonneg (show 0 ≤ x ^ 2 - 1 by nlinarith) n]
  have B : 0 ≤ y * (1 - y ^ 2) * dy (dy v) (x, y) + (2 - 4 * y ^ 2) * dy v (x, y) := by
    rcases y0.eq_or_lt with rfl | l
    --> y0 : 0 ≤ 0;  y1 : 0 ≤ 1;  z : v (x, 0) = 0;  a1 : 0 ≤ (x + 1 - x) * dx v (x, 0)
    --> a3 : 1 < x → x < x + 1 → dx v (x, 0) = 0 ∧ 0 ≤ dx (dx v) (x, 0);  b1 : 0 ≤ (1 - 0) * dy v (x, 0)
    --> b2 : 0 ≤ (0 - 0) * dy v (x, 0);  b3 : 0 < 0 → 0 < 1 → dy v (x, 0) = 0 ∧ 0 ≤ dy (dy v) (x, 0)
    --> A : 0 ≤ (x ^ 2 - 1) * dx (dx v) (x, 0) + 2 * x * dx v (x, 0)
    --> ⊢ 0 ≤ 0 * (1 - 0 ^ 2) * dy (dy v) (x, 0) + (2 - 4 * 0 ^ 2) * dy v (x, 0)
    · linarith
    --> l : 0 < y
    rcases y1.eq_or_lt with rfl | u
    --> y0 : 0 ≤ 1;  y1 : 1 ≤ 1;  z : v (x, 1) = 0;  a1 : 0 ≤ (x + 1 - x) * dx v (x, 1)
    --> a3 : 1 < x → x < x + 1 → dx v (x, 1) = 0 ∧ 0 ≤ dx (dx v) (x, 1);  b1 : 0 ≤ (1 - 1) * dy v (x, 1)
    --> b2 : 0 ≤ (0 - 1) * dy v (x, 1);  b3 : 0 < 1 → 1 < 1 → dy v (x, 1) = 0 ∧ 0 ≤ dy (dy v) (x, 1)
    --> A : 0 ≤ (x ^ 2 - 1) * dx (dx v) (x, 1) + 2 * x * dx v (x, 1);  l : 0 < 1
    --> ⊢ 0 ≤ 1 * (1 - 1 ^ 2) * dy (dy v) (x, 1) + (2 - 4 * 1 ^ 2) * dy v (x, 1)
    · linarith
    --> u : y < 1
    obtain ⟨e, n⟩ := b3 l u
    --> e : dy v (x, y) = 0;  n : 0 ≤ dy (dy v) (x, y)
    rw [e]; /-> ⊢ 0 ≤ y * (1 - y ^ 2) * dy (dy v) (x, y) + (2 - 4 * y ^ 2) * 0 -/ linarith [mul_nonneg (mul_nonneg y0 (show 0 ≤ 1 - y ^ 2 by nlinarith)) n]
  rw [op_eq (h.jx p y) (h.jy p y), z]; /-> ⊢ -y * ((x ^ 2 - 1) * dx (dx v) (x, y) + 2 * x * dx v (x, y)) - (y * (1 - y ^ 2) * dy (dy v) (x, y) + (2 - 4 * y ^ 2) * dy v (x, y)) + (2 * y - 4 * d * y ^ 2 - d / 2 * (x - y ^ 2 / x) + P * (x ^ 2 - y ^ 2) * y) * 0 ≤ 0 -/ linarith [mul_nonneg y0 A]

lemma op_add {d P x y : ℝ} {v W} (h : Sm v) (k : Sm W) (t : ℝ) (x1 : 1 ≤ x) :
    op d P (fun q => v q + t * W q) x y = op d P v x y + t * op d P W x y := by
  have p : 0 < x := by linarith
  rw [op_eq (h.jx p y) (h.jy p y), op_eq (k.jx p y) (k.jy p y), op_eq (v := fun q => v q + t * W q)
    ((h.jx p y).add ((Jet.const t _).mul (k.jx p y))) ((h.jy p y).add ((Jet.const t _).mul (k.jy p y)))]
  ring

lemma op_shift (d P δ x y : ℝ) (v) : op d (P + δ) v x y = op d P v x y + δ * ((x ^ 2 - y ^ 2) * y) * v (x, y) := by
  unfold op; ring

/-- `v + t W` is positive with a local energy above the lower bound. `v - t W` has one below the upper bound. -/
theorem compare {v W} {P t δ Z X E E' : ℝ} (h : Sm v) (k : Sm W) (t0 : 0 < t) (δ0 : 0 < δ) (Z0 : 0 ≤ Z) (X1 : 1 ≤ X)
    (H : ∀ x y, 1 ≤ x → 0 ≤ y → y ≤ 1 → 0 < W (x, y) ∧ (X < x → |op height P v x y| < t * op height P W x y) ∧
      (x ≤ X → |op height P v x y| < t * op height (P + Z) W x y ∧ t * W (x, y) * (Z + δ) < δ * v (x, y)))
    (far : ∃ R, ∀ x y, 0 ≤ y → y ≤ 1 → R < x → |v (x, y)| < t * W (x, y))
    (le : E ≤ energy (P + δ)) (lt : energy (P + -δ) < E') : Claim E ∧ ¬Claim E' := by
  obtain ⟨R, far⟩ := far
  --> R : ℝ;  far : ∀ (x y : ℝ), 0 ≤ y → y ≤ 1 → R < x → |v (x, y)| < t * W (x, y)
  have sm : ∀ s, Sm fun q => v q + s * W q := fun s q p => (h q p).add (contDiffAt_const.mul (k q p))
  have core : ∀ x y, 1 ≤ x → 0 ≤ y → y ≤ 1 → x ≤ X → t * W (x, y) < v (x, y) := fun x y a b c d => by
    --> x y : ℝ;  a : 1 ≤ x;  b : 0 ≤ y;  c : y ≤ 1;  d : x ≤ X  ⊢ t * W (x, y) < v (x, y)
    obtain ⟨p, -, e⟩ := H x y a b c
    --> p : 0 < W (x, y)
    --> e : x ≤ X → |op height P v x y| < t * op height (P + Z) W x y ∧ t * W (x, y) * (Z + δ) < δ * v (x, y)
    exact lt_of_mul_lt_mul_left (by linarith [(e d).2, mul_nonneg (mul_pos t0 p).le Z0]) δ0.le
  have wt : ∀ x y : ℝ, 1 ≤ x → 0 ≤ y → y ≤ 1 → 0 ≤ (x ^ 2 - y ^ 2) * y := fun x y a b c => mul_nonneg (by nlinarith) b
  have pos : ∀ x y, 1 ≤ x → 0 ≤ y → y ≤ 1 → 0 < v (x, y) + t * W (x, y) := fun x y x1 y0 y1 => by
    --> x y : ℝ;  x1 : 1 ≤ x;  y0 : 0 ≤ y;  y1 : y ≤ 1  ⊢ 0 < v (x, y) + t * W (x, y)
    by_contra! n
    --> n : v (x, y) + t * W (x, y) ≤ 0  ⊢ False
    have mem : (x, y) ∈ Icc 1 R ×ˢ Icc (0 : ℝ) 1 :=
      ⟨⟨x1, not_lt.1 fun l => by linarith [(abs_lt.1 (far x y y0 y1 l)).1]⟩, y0, y1⟩
    obtain ⟨⟨a, b⟩, ⟨⟨a1, -⟩, b0, b1⟩, mx⟩ := (isCompact_Icc.prod isCompact_Icc).exists_isMaxOn ⟨_, mem⟩
      (f := fun q => -v q / W q) fun q hq => ((h q (by linarith [hq.1.1])).continuousAt.neg.div
        (k q (by linarith [hq.1.1])).continuousAt (H q.1 q.2 hq.1.1 hq.2.1 hq.2.2).1.ne').continuousWithinAt
    --> a b : ℝ;  mx : IsMaxOn (fun q => -v q / W q) (Icc 1 R ×ˢ Icc 0 1) (a, b);  a1 : 1 ≤ (a, b).1
    --> b0 : 0 ≤ (a, b).2;  b1 : (a, b).2 ≤ 1
    dsimp only at a1 b0 b1
    --> a1 : 1 ≤ a;  b0 : 0 ≤ b;  b1 : b ≤ 1
    obtain ⟨p, out, -⟩ := H a b a1 b0 b1
    --> p : 0 < W (a, b);  out : X < a → |op height P v a b| < t * op height P W a b
    rw [isMaxOn_iff] at mx
    --> mx : ∀ x ∈ Icc 1 R ×ˢ Icc 0 1, -v x / W x ≤ -v (a, b) / W (a, b)
    have z : v (a, b) + -v (a, b) / W (a, b) * W (a, b) = 0 := by field_simp; /-> ⊢ v (a, b) * (1 + -1) = 0 -/ ring
    generalize -v (a, b) / W (a, b) = s at mx z
    --> s : ℝ;  mx : ∀ x ∈ Icc 1 R ×ˢ Icc 0 1, -v x / W x ≤ s;  z : v (a, b) + s * W (a, b) = 0
    have ts : t ≤ s := ((le_div_iff₀ (H x y x1 y0 y1).1).2 (by linarith)).trans (mx _ mem)
    have := op_at_zero (d := height) (P := P) (sm s) (fun x y x1 y0 y1 => by
      --> x1✝ : 1 ≤ x✝;  y0✝ : 0 ≤ y✝;  y1✝ : y✝ ≤ 1;  n : v (x✝, y✝) + t * W (x✝, y✝) ≤ 0
      --> mem : (x✝, y✝) ∈ Icc 1 R ×ˢ Icc 0 1  ⊢ 0 ≤ v (x, y) + s * W (x, y)
      have p := (H x y x1 y0 y1).1
      --> p : 0 < W (x, y)
      rcases le_or_gt x R with l | l
      --> l : x ≤ R
      · linarith [(div_le_iff₀ p).1 (mx (x, y) ⟨⟨x1, l⟩, y0, y1⟩)]
      --> l : R < x
      · linarith [(abs_lt.1 (far x y y0 y1 l)).1, mul_le_mul_of_nonneg_right ts p.le]) a1 b0 b1 z
    --> this : op height P (fun q => v q + s * W q) a b ≤ 0
    rw [op_add h k _ a1] at this
    --> this : op height P v a b + s * op height P W a b ≤ 0
    have o := out (not_le.1 fun l => by linarith [core a b a1 b0 b1 l, mul_pos t0 p, mul_pos (t0.trans_le ts) p])
    --> o : |op height P v a b| < t * op height P W a b
    have q : 0 < op height P W a b := pos_of_mul_pos_right ((abs_nonneg _).trans_lt o) t0.le
    linarith [(abs_lt.1 o).1, mul_le_mul_of_nonneg_right ts q.le]
  refine ⟨lower_of (sm t) (fun x y x1 y0 y1 => ⟨pos x y x1 y0 y1, ?_⟩) le, upper_of (sm (-t)) (fun x y x1 y0 y1 q => ?_)
    ⟨R, fun x y y0 y1 q => not_lt.1 fun l => by linarith [(abs_lt.1 (far x y y0 y1 l)).2]⟩
    (by linarith [core 1 1 le_rfl zero_le_one le_rfl X1]) lt⟩ <;>
    obtain ⟨p, o, i⟩ := H x y x1 y0 y1 <;> have w := wt x y x1 y0 y1 <;> rw [op_shift, op_add h k _ x1] <;>
    rw [op_shift] at i <;> rcases le_or_gt x X with l | l
  --> x y : ℝ;  x1 : 1 ≤ x;  y0 : 0 ≤ y;  y1 : y ≤ 1;  p : 0 < W (x, y)
  --> o : X < x → |op height P v x y| < t * op height P W x y
  --> i : x ≤ X → |op height P v x y| < t * (op height P W x y + Z * ((x ^ 2 - y ^ 2) * y) * W (x, y)) ∧ t * W (x, y) * (Z + δ) < δ * v (x, y)
  --> w : 0 ≤ (x ^ 2 - y ^ 2) * y;  l : x ≤ X
  --> ⊢ 0 ≤ op height P v x y + t * op height P W x y + δ * ((x ^ 2 - y ^ 2) * y) * (v (x, y) + t * W (x, y))
  · linarith [(abs_lt.1 (i l).1).1, mul_le_mul_of_nonneg_left (i l).2.le w, mul_nonneg w (mul_pos δ0 (mul_pos t0 p)).le]
  --> x y : ℝ;  x1 : 1 ≤ x;  y0 : 0 ≤ y;  y1 : y ≤ 1;  p : 0 < W (x, y)
  --> o : X < x → |op height P v x y| < t * op height P W x y
  --> i : x ≤ X → |op height P v x y| < t * (op height P W x y + Z * ((x ^ 2 - y ^ 2) * y) * W (x, y)) ∧ t * W (x, y) * (Z + δ) < δ * v (x, y)
  --> w : 0 ≤ (x ^ 2 - y ^ 2) * y;  l : X < x
  --> ⊢ 0 ≤ op height P v x y + t * op height P W x y + δ * ((x ^ 2 - y ^ 2) * y) * (v (x, y) + t * W (x, y))
  · linarith [(abs_lt.1 (o l)).1, mul_nonneg w (mul_pos δ0 (pos x y x1 y0 y1)).le]
  --> x y : ℝ;  x1 : 1 ≤ x;  y0 : 0 ≤ y;  y1 : y ≤ 1;  q : 0 < v (x, y) + -t * W (x, y);  p : 0 < W (x, y)
  --> o : X < x → |op height P v x y| < t * op height P W x y
  --> i : x ≤ X → |op height P v x y| < t * (op height P W x y + Z * ((x ^ 2 - y ^ 2) * y) * W (x, y)) ∧ t * W (x, y) * (Z + δ) < δ * v (x, y)
  --> w : 0 ≤ (x ^ 2 - y ^ 2) * y;  l : x ≤ X
  --> ⊢ op height P v x y + -t * op height P W x y + -δ * ((x ^ 2 - y ^ 2) * y) * (v (x, y) + -t * W (x, y)) ≤ 0
  · linarith [(abs_lt.1 (i l).1).2, mul_le_mul_of_nonneg_left (i l).2.le w]
  --> x y : ℝ;  x1 : 1 ≤ x;  y0 : 0 ≤ y;  y1 : y ≤ 1;  q : 0 < v (x, y) + -t * W (x, y);  p : 0 < W (x, y)
  --> o : X < x → |op height P v x y| < t * op height P W x y
  --> i : x ≤ X → |op height P v x y| < t * (op height P W x y + Z * ((x ^ 2 - y ^ 2) * y) * W (x, y)) ∧ t * W (x, y) * (Z + δ) < δ * v (x, y)
  --> w : 0 ≤ (x ^ 2 - y ^ 2) * y;  l : X < x
  --> ⊢ op height P v x y + -t * op height P W x y + -δ * ((x ^ 2 - y ^ 2) * y) * (v (x, y) + -t * W (x, y)) ≤ 0
  · linarith [(abs_lt.1 (o l)).2, mul_nonneg w (mul_pos δ0 q).le]

def prof (A y : ℝ) : ℝ := A * Real.exp (-y) + (1 + y) / (1 + 3 * y + 3 * y ^ 2)

lemma den_pos (y : ℝ) : 0 < 1 + 3 * y + 3 * y ^ 2 := by nlinarith [sq_nonneg (2 * y + 1)]

lemma prof_bounds {A y : ℝ} (A0 : 0 ≤ A) (y0 : 0 ≤ y) : 1 / (1 + 3 * y) ≤ prof A y ∧ prof A y ≤ A + 1 := by
  constructor
  --> ⊢ 1 / (1 + 3 * y) ≤ prof A y
  · refine le_add_of_nonneg_of_le (by positivity) ?_
    --> ⊢ 1 / (1 + 3 * y) ≤ (1 + y) / (1 + 3 * y + 3 * y ^ 2)
    rw [div_le_div_iff₀ (by positivity) (den_pos y)]; /-> ⊢ 1 * (1 + 3 * y + 3 * y ^ 2) ≤ (1 + y) * (1 + 3 * y) -/ linarith
  --> ⊢ prof A y ≤ A + 1
  · exact add_le_add (mul_le_of_le_one_right A0 (by simpa)) ((div_le_one (den_pos y)).2 (by nlinarith))

/-- `y * prof A y` is a supersolution for the electron and its own image. -/
lemma profile {A y : ℝ} (A0 : 0 < A) (y0 : 0 ≤ y) : ∃ a b, Jet (fun y => y * prof A y) y a b ∧
    a ≤ prof A y ∧ -(y * prof A y) ≤ a ∧ 1 / 10 ≤ -b - 2 * prof A y + (1 + 81 / A) * (y * prof A y) := by
  have i := fun y : ℝ => hasDerivAt_id' y
  --> i : ∀ (y : ℝ), HasDerivAt (fun x => x) 1 y
  have e := fun y => ((i y).fun_neg.exp).const_mul A
  --> e : ∀ (y : ℝ), HasDerivAt (fun y => A * Real.exp (-y)) (A * (Real.exp (-y) * -1)) y
  have d := fun y => (((i y).const_mul 3).const_add 1).fun_add (((i y).fun_pow 2).const_mul 3)
  --> d : ∀ (y : ℝ), HasDerivAt (fun i => 1 + 3 * i + 3 * i ^ 2) (3 * 1 + 3 * (↑2 * y ^ (2 - 1) * 1)) y
  have n := den_pos y
  --> n : 0 < 1 + 3 * y + 3 * y ^ 2
  refine ⟨_, (y - 2) * (A * Real.exp (-y)) - (4 + 18 * y + 18 * y ^ 2) / (1 + 3 * y + 3 * y ^ 2) ^ 3,
    ⟨fun y => (1 - y) * (A * Real.exp (-y)) + (1 + 2 * y) / (1 + 3 * y + 3 * y ^ 2) ^ 2, .of_forall fun y => ?_, rfl, ?_⟩, ?_, ?_, ?_⟩
  --> y0 : 0 ≤ y✝;  n : 0 < 1 + 3 * y✝ + 3 * y✝ ^ 2
  --> ⊢ HasDerivAt (fun y => y * prof A y) ((fun y => (1 - y) * (A * Real.exp (-y)) + (1 + 2 * y) / (1 + 3 * y + 3 * y ^ 2) ^ 2) y) y
  · have n := den_pos y
    --> n : 0 < 1 + 3 * y + 3 * y ^ 2
    refine ((i y).fun_mul ((e y).fun_add (((i y).const_add 1).fun_div (d y) n.ne'))).congr_deriv ?_
    --> ⊢ 1 * (A * Real.exp (-y) + (1 + y) / (1 + 3 * y + 3 * y ^ 2)) + y * (A * (Real.exp (-y) * -1) + (1 * (1 + 3 * y + 3 * y ^ 2) - (1 + y) * (3 * 1 + 3 * (↑2 * y ^ (2 - 1) * 1))) / (1 + 3 * y + 3 * y ^ 2) ^ 2) = … y
    dsimp only; generalize hD : 1 + 3 * y + 3 * y ^ 2 = D at n ⊢
    --> D : ℝ;  hD : 1 + 3 * y + 3 * y ^ 2 = D;  n : 0 < D
    --> ⊢ 1 * (A * Real.exp (-y) + (1 + y) / D) + y * (A * (Real.exp (-y) * -1) + (1 * D - …) / D ^ 2) = (1 - y) * (A * Real.exp (-y)) + (1 + 2 * y) / D ^ 2
    field_simp; subst hD; /-> n : 0 < 1 + 3 * y + 3 * y ^ 2  ⊢ (1 + 3 * y + 3 * y ^ 2) * (A * Real.exp (-y) * (1 + 3 * y + 3 * y ^ 2) + (1 + y)) + y * (-(A * Real.exp (-y) * (1 + 3 * y + 3 * y ^ 2) ^ 2) + (1 + 3 * y + 3 * y ^ 2 - (1 + y) * 3 * (1 + ↑2 * y ^ (2 - 1)))) = A * Real.exp (-y) * (1 + 3 * y + 3 * y ^ 2) ^ 2 * (1 - y) + (1 + y * 2) -/ ring
  --> ⊢ HasDerivAt (fun y => (1 - y) * (A * Real.exp (-y)) + (1 + 2 * y) / (1 + 3 * y + 3 * y ^ 2) ^ 2) ((y - 2) * (A * Real.exp (-y)) - (4 + 18 * y + 18 * y ^ 2) / (1 + 3 * y + 3 * y ^ 2) ^ 3) y
  · refine ((((i y).const_sub 1).fun_mul (e y)).fun_add
      ((((i y).const_mul 2).const_add 1).fun_div ((d y).fun_pow 2) (by positivity))).congr_deriv ?_
    --> ⊢ -1 * (A * Real.exp (-y)) + (1 - y) * (A * (Real.exp (-y) * -1)) + (2 * 1 * (1 + 3 * y + 3 * y ^ 2) ^ 2 - (1 + 2 * y) * (↑2 * (1 + 3 * y + 3 * y ^ 2) ^ (2 - 1) * (3 * 1 + 3 * (↑2 * y ^ (2 - 1) * 1)))) / ((1 + 3 * y + 3 * y ^ 2) ^ 2) ^ 2 = (y - 2) * (A * Real.exp (-y)) - …
    field_simp; /-> ⊢ A * Real.exp (-y) * (-1 + -(1 - y)) * (1 + y * 3 + y ^ 2 * 3) ^ 4 + (2 * (1 + y * 3 + y ^ 2 * 3) ^ 2 - 3 * (1 + y * 2) * ↑2 * (1 + y * 3 + y ^ 2 * 3) ^ (2 - 1) * (1 + ↑2 * y ^ (2 - 1))) = (1 + y * 3 + y ^ 2 * 3) * (A * Real.exp (-y) * (1 + y * 3 + y ^ 2 * 3) ^ 3 * (y - 2) - (4 + y * 18 + y ^ 2 * 18)) -/ ring
  --> ⊢ (fun y => (1 - y) * (A * Real.exp (-y)) + (1 + 2 * y) / (1 + 3 * y + 3 * y ^ 2) ^ 2) y ≤ prof A y
  · rw [← sub_nonneg]
    --> ⊢ 0 ≤ prof A y - (fun y => (1 - y) * (A * Real.exp (-y)) + (1 + 2 * y) / (1 + 3 * y + 3 * y ^ 2) ^ 2) y
    refine le_of_le_of_eq (b := y * (A * Real.exp (-y)) + (2 * y + 6 * y ^ 2 + 3 * y ^ 3) / (1 + 3 * y + 3 * y ^ 2) ^ 2) (by positivity) ?_
    --> ⊢ y * (A * Real.exp (-y)) + (2 * y + 6 * y ^ 2 + 3 * y ^ 3) / (1 + 3 * y + 3 * y ^ 2) ^ 2 = …
    unfold prof; field_simp; /-> ⊢ y * (A * Real.exp (-y) * (1 + y * 3 + y ^ 2 * 3) ^ 2 + (2 + y * 6 + y ^ 2 * 3)) = (1 + y * 3 + y ^ 2 * 3) * (A * Real.exp (-y) * (1 + y * 3 + y ^ 2 * 3) + (1 + y)) - (A * Real.exp (-y) * (1 + y * 3 + y ^ 2 * 3) ^ 2 * (1 - y) + (1 + y * 2)) -/ ring
  --> ⊢ -(y * prof A y) ≤ (fun y => (1 - y) * (A * Real.exp (-y)) + (1 + 2 * y) / (1 + 3 * y + 3 * y ^ 2) ^ 2) y
  · rw [← sub_nonneg]
    --> ⊢ 0 ≤ (fun y => (1 - y) * (A * Real.exp (-y)) + (1 + 2 * y) / (1 + 3 * y + 3 * y ^ 2) ^ 2) y - -(y * prof A y)
    refine le_of_le_of_eq (b := A * Real.exp (-y) + (1 + 2 * y) / (1 + 3 * y + 3 * y ^ 2) ^ 2 + y * ((1 + y) / (1 + 3 * y + 3 * y ^ 2))) (by positivity) ?_
    --> ⊢ A * Real.exp (-y) + … + y * ((1 + y) / (1 + 3 * y + 3 * y ^ 2)) = (fun y => (1 - y) * (A * Real.exp (-y)) + (1 + 2 * y) / (1 + 3 * y + 3 * y ^ 2) ^ 2) y - -(y * prof A y)
    unfold prof; /-> ⊢ … = … - -(y * (A * Real.exp (-y) + (1 + y) / (1 + 3 * y + 3 * y ^ 2))) -/ ring
  --> ⊢ 1 / 10 ≤ -((y - 2) * (A * Real.exp (-y)) - (4 + 18 * y + 18 * y ^ 2) / (1 + 3 * y + 3 * y ^ 2) ^ 3) - 2 * prof A y + (1 + 81 / A) * (y * prof A y)
  · have : -((y - 2) * (A * Real.exp (-y)) - (4 + 18 * y + 18 * y ^ 2) / (1 + 3 * y + 3 * y ^ 2) ^ 3) - 2 * prof A y + (1 + 81 / A) * (y * prof A y)
        = 81 / A * y * ((1 + y) / (1 + 3 * y + 3 * y ^ 2)) + (81 * y * Real.exp (-y) +
          ((4 + 18 * y + 18 * y ^ 2) / (1 + 3 * y + 3 * y ^ 2) ^ 3 + (y - 2) * (1 + y) / (1 + 3 * y + 3 * y ^ 2))) := by
      unfold prof; field_simp; ring
    rw [this]; refine le_add_of_nonneg_of_le (by positivity) ?_
    --> ⊢ 1 / 10 ≤ 81 * y * Real.exp (-y) + (… + (y - 2) * (1 + y) / (1 + 3 * y + 3 * y ^ 2))
    rcases le_or_gt 3 y with l | l
    --> l : 3 ≤ y
    · refine le_add_of_nonneg_of_le (by positivity) (le_add_of_nonneg_of_le (by positivity) ?_)
      --> ⊢ 1 / 10 ≤ (y - 2) * (1 + y) / (1 + 3 * y + 3 * y ^ 2)
      rw [le_div_iff₀ n]; clear this; /-> ⊢ 1 / 10 * (1 + 3 * y + 3 * y ^ 2) ≤ (y - 2) * (1 + y) -/ nlinarith
    --> l : y < 3
    · have ex : 1 / 27 ≤ Real.exp (-y) := by
        rw [Real.exp_neg, ← one_div]; gcongr
        --> ⊢ Real.exp y ≤ 27
        calc Real.exp y ≤ Real.exp 1 ^ 3 := by rw [← Real.exp_nat_mul]; gcongr; norm_num; /-> ⊢ y ≤ 3 -/ linarith
          _ ≤ 3 ^ 3 := by gcongr; /-> ⊢ Real.exp 1 ≤ 3 -/ linarith [Real.exp_one_lt_d9]
          _ = 27 := by norm_num
      have q : 0 ≤ 3 * y + ((4 + 18 * y + 18 * y ^ 2) / (1 + 3 * y + 3 * y ^ 2) ^ 3 + (y - 2) * (1 + y) / (1 + 3 * y + 3 * y ^ 2)) - 1 / 10 := by
        field_simp; ring_nf; /-> ⊢ 0 ≤ 19 + y * 71 + y ^ 2 * 64 + y ^ 3 * 549 + y ^ 4 * 2112 + y ^ 5 * 3249 + y ^ 6 * 2493 + y ^ 7 * 810 -/ positivity
      linarith [mul_le_mul_of_nonneg_left ex y0]

lemma prof_smooth (A) : ContDiff ℝ ∞ (prof A) := by
  have := fun y => (den_pos y).ne'
  --> this : ∀ (y : ℝ), 1 + 3 * y + 3 * y ^ 2 ≠ 0
  unfold prof; /-> ⊢ ContDiff ℝ ∞ fun y => A * Real.exp (-y) + (1 + y) / (1 + 3 * y + 3 * y ^ 2) -/ fun_prop (disch := assumption)

lemma prof_low {l A x y : ℝ} (l0 : 0 < l) (A0 : 0 < A) (x1 : 1 ≤ x) (y0 : 0 ≤ y) (y1 : y ≤ 1) :
    l / (1 + 3 * l) ≤ l * x * prof A (l * x * y) := by
  have p : 0 < x := by linarith
  calc l / (1 + 3 * l) = l * x * (1 / (x + 3 * (l * x * 1))) := by field_simp
    _ ≤ l * x * (1 / (1 + 3 * (l * x * y))) := by gcongr
    _ ≤ _ := by gcongr; /-> ⊢ 1 / (1 + 3 * (l * x * y)) ≤ prof A (l * x * y) -/ exact (prof_bounds A0.le (by positivity)).1

def barrier (l A : ℝ) (g : ℝ → ℝ) (q : ℝ × ℝ) : ℝ := g q.1 * (l * q.1 * prof A (l * q.1 * q.2))

/-- Here `s` is the logarithmic derivative of `g`, and `s'` is the derivative of `s`. -/
lemma barrier_op {l A s s' c ν P x y : ℝ} {g} (l0 : 0 < l) (A0 : 0 < A) (g0 : 0 < g x) (G : Jet g x (g x * s) (g x * (s ^ 2 + s')))
    (c0 : s ≤ c * x) (c1 : -s * l ≤ c) (ν1 : ν ≤ l ^ 2 / 10) (ν2 : ν ≤ 2 * (l / (1 + 3 * l))) (hP : l ^ 2 * (1 + 81 / A) ≤ P)
    (hB : 2 ≤ (x ^ 2 - 1) * (P - l ^ 2 * (1 + 81 / A) - s ^ 2 - s' - 2 * c) - 16 * l - 2 * x * s)
    (x1 : 1 ≤ x) (y0 : 0 ≤ y) (y1 : y ≤ 1) : g x * (ν * x ^ 2) ≤ op (4 * l) P (barrier l A g) x y := by
  have p : 0 < x := by linarith
  obtain ⟨a, b, J, a1, a2, b1⟩ := profile A0 (show 0 ≤ l * x * y by positivity)
  --> a b : ℝ;  J : Jet (fun y => y * prof A y) (l * x * y) a b;  a1 : a ≤ prof A (l * x * y)
  --> a2 : -(l * x * y * prof A (l * x * y)) ≤ a
  --> b1 : 1 / 10 ≤ -b - 2 * prof A (l * x * y) + (1 + 81 / A) * (l * x * y * prof A (l * x * y))
  obtain ⟨h1, h2, K⟩ : ∃ a b, Jet (prof A) (l * x * y) a b :=
    ⟨_, _, Sm.jy (Φ := fun q => prof A q.2) (fun q _ => ((prof_smooth A).comp contDiff_snd).contDiffAt) one_pos _⟩
  have ea := J.first.unique ((Jet.var _).mul K).first
  --> ea : a = 1 * prof A (l * x * y) + l * x * y * h1
  have eb := J.second.symm.trans ((Jet.var _).mul K).second
  --> eb : b = 0 * prof A (l * x * y) + 2 * 1 * h1 + l * x * y * h2
  have lx := (Jet.const l x).mul (Jet.var x)
  --> lx : Jet (fun t => l * t) x (0 * x + l * 1) (0 * x + 2 * 0 * 1 + l * 0)
  have jx := G.mul (lx.mul ((lx.mul (Jet.const y x)).comp K))
  have jy := (Jet.const (g x) y).mul ((Jet.const (l * x) y).mul (((Jet.const (l * x) y).mul (Jet.var y)).comp K))
  --> jy : Jet (fun t => g x * (l * x * prof A (l * x * t))) y (0 * (l * x * prof A (l * x * y)) + g x * (0 * prof A (l * x * y) + l * x * (h1 * (0 * y + l * x * 1)))) (0 * (l * x * prof A (l * x * y)) + 2 * 0 * (0 * prof A (l * x * y) + l * x * (h1 * (0 * y + l * x * 1))) + g x * (0 * prof A (l * x * y) + 2 * 0 * (h1 * (0 * y + l * x * 1)) + l * x * (h2 * (0 * y + l * x * 1) ^ 2 + h1 * (0 * y + 2 * 0 * 1 + l * x * 0))))
  have low := prof_low l0 A0 x1 y0 y1
  --> low : l / (1 + 3 * l) ≤ l * x * prof A (l * x * y)
  have h0 : 0 ≤ prof A (l * x * y) := le_trans (by positivity) (prof_bounds A0.le (by positivity)).1
  rw [op_eq (v := barrier l A g) jx jy, barrier]; dsimp only
  clear jx jy lx J K
  generalize prof A (l * x * y) = h at *
  --> h : ℝ;  a1 : a ≤ h;  a2 : -(l * x * y * h) ≤ a
  --> b1 : 1 / 10 ≤ -b - 2 * h + (1 + 81 / A) * (l * x * y * h);  ea : a = 1 * h + l * x * y * h1
  --> eb : b = 0 * h + 2 * 1 * h1 + l * x * y * h2;  low : l / (1 + 3 * l) ≤ l * x * h;  h0 : 0 ≤ h
  --> ⊢ (long)
  have cross : s * a ≤ c * x * h := by
    rcases le_total 0 s with e | e
    --> e : 0 ≤ s
    · exact (mul_le_mul_of_nonneg_left a1 e).trans (mul_le_mul_of_nonneg_right c0 h0)
    --> e : s ≤ 0
    · have : -(l * x * 1 * h) ≤ a := le_trans (by gcongr) a2
      linarith [mul_le_mul_of_nonpos_left this e, mul_le_mul_of_nonneg_right c1 (mul_nonneg p.le h0)]
  have xx : 0 ≤ x ^ 2 - 1 := sub_nonneg.2 (one_le_pow₀ x1)
  have yy : 0 ≤ 1 - y ^ 2 := sub_nonneg.2 (pow_le_one₀ y0 y1)
  rw [← sub_nonneg] at cross b1 hP hB ν1 ν2 low y1 ⊢
  --> ν1 : 0 ≤ l ^ 2 / 10 - ν;  ν2 : 0 ≤ 2 * (l / (1 + 3 * l)) - ν;  hP : 0 ≤ P - l ^ 2 * (1 + 81 / A)
  --> hB : 0 ≤ (x ^ 2 - 1) * (P - l ^ 2 * (1 + 81 / A) - s ^ 2 - s' - 2 * c) - 16 * l - 2 * x * s - 2
  --> y1 : 0 ≤ 1 - y;  b1 : 0 ≤ -b - 2 * h + (1 + 81 / A) * (l * x * y * h) - 1 / 10
  --> low : 0 ≤ l * x * h - l / (1 + 3 * l);  cross : 0 ≤ c * x * h - s * a  ⊢ (long)
  refine le_of_le_of_eq (b := g x * (
    ((x ^ 2 - 1) + (1 - y ^ 2)) * (l ^ 2 * (-b - 2 * h + (1 + 81 / A) * (l * x * y * h) - 1 / 10) + (l ^ 2 / 10 - ν))
    + 2 * (x ^ 2 - 1) * l * y * (c * x * h - s * a)
    + 2 * y * (l * x * h - l / (1 + 3 * l)) + 2 * y * (1 - y) * (l / (1 + 3 * l)) + y ^ 2 * (2 * (l / (1 + 3 * l)) - ν)
    + l * x * y * h * ((1 - y ^ 2) * (P - l ^ 2 * (1 + 81 / A)) + 16 * l * (1 - y)
      + ((x ^ 2 - 1) * (P - l ^ 2 * (1 + 81 / A) - s ^ 2 - s' - 2 * c) - 16 * l - 2 * x * s - 2)))) (by positivity) ?_
  rw [ea, eb]
  generalize l / (1 + 3 * l) = m; generalize 81 / A = κ
  --> m κ : ℝ  ⊢ (long)
  field_simp; ring

/-- The barrier falls steeply at the proton, and then grows almost as fast as the ground state decays. -/
def growth (γ N x : ℝ) : ℝ := Real.exp (γ * x + N * (1 / x) ^ 4) * (1 / x) ^ 4
def rate (γ N x : ℝ) : ℝ := γ - 4 / x - 4 * N / x ^ 5
def margin (γ N μ x : ℝ) : ℝ := μ * (x ^ 2 - 1) + 2 * rate γ N x * (2 * x - 3 / x) + (12 - 12 / x ^ 2)
def deficit (l γ N : ℝ) : ℝ := (γ + 4 + 4 * N) * (γ + 6 + 4 * N + 2 * l) + 4 + 2 * γ + 36 * N

lemma growth_jet (γ N : ℝ) {x : ℝ} (p : 0 < x) :
    Jet (growth γ N) x (growth γ N x * rate γ N x) (growth γ N x * (rate γ N x ^ 2 + (4 / x ^ 2 + 20 * N / x ^ 6))) := by
  have w := Jet.recip 1 p.ne'
  --> w : Jet (fun t => 1 / t) x (-1 / x ^ 2) (2 * 1 / x ^ 3)
  have u := (((w.mul w).mul w).mul w).congr (g := fun x => (1 / x) ^ 4) fun t => by ring
  have := ((((Jet.const γ x).mul (Jet.var x)).add ((Jet.const N x).mul u)).comp (Jet.exp _)).mul u
  unfold growth rate
  --> ⊢ Jet (fun x => Real.exp (γ * x + N * (1 / x) ^ 4) * (1 / x) ^ 4) x (Real.exp (γ * x + N * (1 / x) ^ 4) * (1 / x) ^ 4 * (γ - 4 / x - 4 * N / x ^ 5)) (Real.exp (γ * x + N * (1 / x) ^ 4) * (1 / x) ^ 4 * ((γ - 4 / x - 4 * N / x ^ 5) ^ 2 + (4 / x ^ 2 + 20 * N / x ^ 6)))
  convert this using 1 <;> generalize Real.exp _ = g <;> field_simp <;> ring

lemma barrier_sm (l A γ N) : Sm (barrier l A (growth γ N)) := fun q p => by
  --> ⊢ ContDiffAt ℝ ∞ (barrier l A (growth γ N)) q
  have := prof_smooth A; have := p.ne'
  --> this✝ : ContDiff ℝ ∞ (prof A);  this : q.1 ≠ 0
  unfold barrier growth; /-> ⊢ ContDiffAt ℝ ∞ (fun q => Real.exp (γ * q.1 + N * (1 / q.1) ^ 4) * (1 / q.1) ^ 4 * (l * q.1 * prof A (l * q.1 * q.2))) q -/ fun_prop (disch := assumption)

lemma barrier_ge {l A γ N ν P X x y : ℝ} (l0 : 0 < l) (A0 : 0 < A) (γ0 : 0 < γ) (hN : N = 2 * l + γ / 4)
    (ν1 : ν ≤ l ^ 2 / 10) (ν2 : ν ≤ 2 * (l / (1 + 3 * l))) (X1 : 1.25 ≤ X) (μ0 : 0 ≤ P - l ^ 2 * (1 + 81 / A) - γ ^ 2)
    (s0 : 0 ≤ rate γ N X) (hX : 16 * l + 2 ≤ margin γ N (P - l ^ 2 * (1 + 81 / A) - γ ^ 2) X) (x1 : 1 ≤ x) (y0 : 0 ≤ y) (y1 : y ≤ 1) :
    (X ≤ x → growth γ N x * (ν * x ^ 2) ≤ op (4 * l) P (barrier l A (growth γ N)) x y) ∧
      growth γ N x * (ν * x ^ 2) ≤ op (4 * l) (P + deficit l γ N) (barrier l A (growth γ N)) x y := by
  have p : 0 < x := by linarith
  have X0 : 0 < X := by linarith
  have N0 : 0 < N := by linarith
  have g0 : 0 < growth γ N x := by unfold growth; /-> ⊢ 0 < Real.exp (γ * x + N * (1 / x) ^ 4) * (1 / x) ^ 4 -/ positivity
  have xx : 0 ≤ x ^ 2 - 1 := sub_nonneg.2 (one_le_pow₀ x1)
  have hP : l ^ 2 * (1 + 81 / A) ≤ P := by linarith [sq_nonneg γ]
  constructor
  --> ⊢ X ≤ x → growth γ N x * (ν * x ^ 2) ≤ op (4 * l) P (barrier l A (growth γ N)) x y
  · intro le
    --> le : X ≤ x
    have s1 : rate γ N X ≤ rate γ N x := by unfold rate; /-> ⊢ γ - 4 / X - 4 * N / X ^ 5 ≤ γ - 4 / x - 4 * N / x ^ 5 -/ gcongr
    have s2 := s0.trans s1
    --> s2 : 0 ≤ rate γ N x
    have b : 0 ≤ 2 * X - 3 / X := by rw [sub_nonneg, div_le_iff₀ X0]; /-> ⊢ 3 ≤ 2 * X * X -/ nlinarith only [X1]
    have m : 16 * l + 2 ≤ margin γ N (P - l ^ 2 * (1 + 81 / A) - γ ^ 2) x := hX.trans (by unfold margin; /-> ⊢ (P - l ^ 2 * (1 + 81 / A) - γ ^ 2) * (X ^ 2 - 1) + 2 * rate γ N X * (2 * X - 3 / X) + (12 - 12 / X ^ 2) ≤ (P - l ^ 2 * (1 + 81 / A) - γ ^ 2) * (x ^ 2 - 1) + 2 * rate γ N x * (2 * x - 3 / x) + (12 - 12 / x ^ 2) -/ gcongr)
    refine barrier_op (c := rate γ N x / x) l0 A0 g0 (growth_jet γ N p) (div_mul_cancel₀ _ p.ne').ge
      (by linarith [mul_nonneg s2 l0.le, div_nonneg s2 p.le]) ν1 ν2 hP ?_ x1 y0 y1
    --> ⊢ 2 ≤ (x ^ 2 - 1) * (P - l ^ 2 * (1 + 81 / A) - rate γ N x ^ 2 - (4 / x ^ 2 + 20 * N / x ^ 6) - 2 * (rate γ N x / x)) - 16 * l - 2 * x * rate γ N x
    rw [← sub_nonneg] at m ⊢
    --> m : 0 ≤ margin γ N (P - l ^ 2 * (1 + 81 / A) - γ ^ 2) x - (16 * l + 2)
    --> ⊢ 0 ≤ (x ^ 2 - 1) * (P - l ^ 2 * (1 + 81 / A) - rate γ N x ^ 2 - (4 / x ^ 2 + 20 * N / x ^ 6) - 2 * (rate γ N x / x)) - 16 * l - 2 * x * rate γ N x - 2
    refine le_of_le_of_eq (add_nonneg m (show 0 ≤ (x ^ 2 - 1) * (8 * N * rate γ N x / x ^ 5 + 12 * N / x ^ 6 + 16 * N ^ 2 / x ^ 10) by positivity)) ?_
    --> ⊢ margin γ N (P - l ^ 2 * (1 + 81 / A) - γ ^ 2) x - (16 * l + 2) + (x ^ 2 - 1) * (8 * N * rate γ N x / x ^ 5 + 12 * N / x ^ 6 + 16 * N ^ 2 / x ^ 10) = …
    unfold margin rate; field_simp; ring
  --> ⊢ growth γ N x * (ν * x ^ 2) ≤ op (4 * l) (P + deficit l γ N) (barrier l A (growth γ N)) x y
  · have q : 4 / x + 4 * N / x ^ 5 ≤ 4 / 1 + 4 * N / 1 ^ 5 := by gcongr
    have q' : 4 / x ^ 2 + 20 * N / x ^ 6 ≤ 4 / 1 ^ 2 + 20 * N / 1 ^ 6 := by gcongr
    have q0 : 0 ≤ 4 / x + 4 * N / x ^ 5 := by positivity
    have S0 : 0 ≤ γ + 4 + 4 * N := by positivity
    have s1 : rate γ N x ≤ γ + 4 + 4 * N := by unfold rate; /-> ⊢ γ - 4 / x - 4 * N / x ^ 5 ≤ γ + 4 + 4 * N -/ linarith
    have s2 : -(γ + 4 + 4 * N) ≤ rate γ N x := by unfold rate; /-> ⊢ -(γ + 4 + 4 * N) ≤ γ - 4 / x - 4 * N / x ^ 5 -/ linarith
    refine barrier_op (c := (γ + 4 + 4 * N) * (1 + l)) l0 A0 g0 (growth_jet γ N p)
      (s1.trans ((le_mul_of_one_le_right S0 (by linarith)).trans (le_mul_of_one_le_right (by positivity) x1)))
      (by nlinarith only [s2, S0, l0]) ν1 ν2 (hP.trans (le_add_of_nonneg_right (by unfold deficit; positivity))) ?_ x1 y0 y1
    --> ⊢ 2 ≤ (x ^ 2 - 1) * (P + deficit l γ N - l ^ 2 * (1 + 81 / A) - rate γ N x ^ 2 - (4 / x ^ 2 + 20 * N / x ^ 6) - 2 * ((γ + 4 + 4 * N) * (1 + l))) - 16 * l - 2 * x * rate γ N x
    calc 2 ≤ 2 + (6 + 2 * γ * x * (x - 1) + 8 * N * (x ^ 2 - 1) ^ 2 * (2 * x ^ 2 + 1) / x ^ 4) :=
          le_add_of_nonneg_right (by have := sub_nonneg.2 x1; /-> this : 0 ≤ x - 1  ⊢ 0 ≤ 6 + 2 * γ * x * (x - 1) + 8 * N * (x ^ 2 - 1) ^ 2 * (2 * x ^ 2 + 1) / x ^ 4 -/ positivity)
      _ = (x ^ 2 - 1) * (2 * γ + 16 * N) - 16 * l - 2 * x * rate γ N x := by rw [rate, hN]; field_simp; /-> ⊢ 2 * x ^ 4 * 4 + (x ^ 4 * (6 + 2 * γ * x * (x - 1)) * 4 + 8 * (2 * l * 4 + γ) * (x ^ 2 - 1) ^ 2 * (2 * x ^ 2 + 1)) = x ^ 4 * ((x ^ 2 - 1) * (2 * γ * 4 + (2 * l * 4 + γ) * 16) - l * 4 * 16) - 2 * 4 * (x ^ 4 * (γ * x - 4) - (2 * l * 4 + γ)) -/ ring
      _ ≤ _ := by
        gcongr (x ^ 2 - 1) * ?_ - _ - _
        --> ⊢ 2 * γ + 16 * N ≤ … - 2 * ((γ + 4 + 4 * N) * (1 + l))
        unfold deficit; /-> ⊢ 2 * γ + 16 * N ≤ P + ((γ + 4 + 4 * N) * (γ + 6 + 4 * N + 2 * l) + 4 + 2 * γ + 36 * N) - l ^ 2 * (1 + 81 / A) - rate γ N x ^ 2 - (4 / x ^ 2 + 20 * N / x ^ 6) - 2 * ((γ + 4 + 4 * N) * (1 + l)) -/ linarith [sq_le_sq' s2 s1]

/-- An approximate solution `v` that is positive near the proton gives both bounds. -/
theorem enclose {v} {l A β θ γ N ν P X ε m t δ E E' : ℝ} (h : Sm v) (hl : height = 4 * l) (A0 : 0 < A) (β0 : 0 ≤ β)
    (θ0 : 0 < θ) (hγ : γ = β + 5 * θ) (hN : N = 2 * l + γ / 4) (ν1 : ν ≤ l ^ 2 / 10)
    (ν2 : ν ≤ 2 * (l / (1 + 3 * l))) (X1 : 1.25 ≤ X) (μ0 : 0 ≤ P - l ^ 2 * (1 + 81 / A) - γ ^ 2)
    (s0 : 0 ≤ rate γ N X) (hX : 16 * l + 2 ≤ margin γ N (P - l ^ 2 * (1 + 81 / A) - γ ^ 2) X)
    (ε0 : 0 ≤ ε) (t0 : 0 < t) (δ0 : 0 < δ) (hε : ε < t * ν * (θ * Real.exp 1) ^ 4)
    (hδ : t * (Real.exp (5 * θ * X + N) * (l * (A + 1))) * (deficit l γ N + δ) < δ * m)
    (res : ∀ x y, 1 ≤ x → 0 ≤ y → y ≤ 1 → |op height P v x y| ≤ Real.exp (β * x) * Real.exp (θ * x) * x ^ 2 * ε)
    (core : ∀ x y, 1 ≤ x → 0 ≤ y → y ≤ 1 → x ≤ X → Real.exp (β * x) * m ≤ v (x, y))
    (size : ∃ M, ∀ x y, 1 ≤ x → 0 ≤ y → y ≤ 1 → |v (x, y)| ≤ Real.exp (β * x) * M)
    (le : E ≤ energy (P + δ)) (lt : energy (P + -δ) < E') : Claim E ∧ ¬Claim E' := by
  have l0 : 0 < l := by linarith [height_pos]
  have γ0 : 0 < γ := by linarith
  have N0 : 0 < N := by linarith
  have z0 : 0 ≤ deficit l γ N := by unfold deficit; /-> ⊢ 0 ≤ (γ + 4 + 4 * N) * (γ + 6 + 4 * N + 2 * l) + 4 + 2 * γ + 36 * N -/ positivity
  have tν : 0 < t * ν := pos_of_mul_pos_left (ε0.trans_lt hε) (by positivity)
  have gl : ∀ x, 0 < x → Real.exp (β * x) * Real.exp (θ * x) * (θ * Real.exp 1) ^ 4 ≤ growth γ N x := fun x p => by
    --> x : ℝ;  p : 0 < x  ⊢ Real.exp (β * x) * Real.exp (θ * x) * (θ * Real.exp 1) ^ 4 ≤ growth γ N x
    have : θ * Real.exp 1 ≤ Real.exp (θ * x) * (1 / x) := by
      have := Real.add_one_le_exp (θ * x - 1)
      --> this : θ * x - 1 + 1 ≤ Real.exp (θ * x - 1)
      rw [Real.exp_sub, le_div_iff₀ (Real.exp_pos _)] at this
      --> this : (θ * x - 1 + 1) * Real.exp 1 ≤ Real.exp (θ * x)
      rw [mul_one_div, le_div_iff₀ p]; /-> ⊢ θ * Real.exp 1 * x ≤ Real.exp (θ * x) -/ linarith
    calc _ ≤ Real.exp (β * x) * Real.exp (θ * x) * (Real.exp (θ * x) * (1 / x)) ^ 4 := by gcongr _ * ?_ ^ 4
      _ ≤ _ := by
        rw [mul_pow, ← mul_assoc, ← Real.exp_nat_mul, ← Real.exp_add, ← Real.exp_add, growth, hγ]
        --> ⊢ Real.exp (β * x + θ * x + ↑4 * (θ * x)) * (1 / x) ^ 4 ≤ Real.exp ((β + 5 * θ) * x + N * (1 / x) ^ 4) * (1 / x) ^ 4
        gcongr Real.exp ?_ * _
        --> ⊢ β * x + θ * x + ↑4 * (θ * x) ≤ (β + 5 * θ) * x + N * (1 / x) ^ 4
        push_cast; /-> ⊢ β * x + θ * x + 4 * (θ * x) ≤ (β + 5 * θ) * x + N * (1 / x) ^ 4 -/ linarith [show 0 ≤ N * (1 / x) ^ 4 by positivity]
  refine compare (X := X) h (barrier_sm l A γ N) t0 δ0 z0 (by linarith) (fun x y x1 y0 y1 => ?_) ?_ le lt
  --> x y : ℝ;  x1 : 1 ≤ x;  y0 : 0 ≤ y;  y1 : y ≤ 1
  --> ⊢ 0 < barrier l A (growth γ N) (x, y) ∧ (X < x → |op height P v x y| < t * op height P (barrier l A (growth γ N)) x y) ∧ (x ≤ X → |op height P v x y| < t * op height (P + deficit l γ N) (barrier l A (growth γ N)) x y ∧ t * barrier l A (growth γ N) (x, y) * (deficit l γ N + δ) < δ * v (x, y))
  · have p : 0 < x := by linarith
    have key : ∀ z, growth γ N x * (ν * x ^ 2) ≤ z → |op height P v x y| < t * z := fun z q =>
      calc _ ≤ _ := res x y x1 y0 y1
        _ < Real.exp (β * x) * Real.exp (θ * x) * x ^ 2 * (t * ν * (θ * Real.exp 1) ^ 4) := by gcongr
        _ ≤ _ := by linarith [mul_le_mul_of_nonneg_left q t0.le, mul_le_mul_of_nonneg_left (gl x p) (mul_nonneg tν.le (sq_nonneg x))]
    obtain ⟨far, near⟩ := barrier_ge l0 A0 γ0 hN ν1 ν2 X1 μ0 s0 hX x1 y0 y1
    --> far : X ≤ x → growth γ N x * (ν * x ^ 2) ≤ op (4 * l) P (barrier l A (growth γ N)) x y
    --> near : growth γ N x * (ν * x ^ 2) ≤ op (4 * l) (P + deficit l γ N) (barrier l A (growth γ N)) x y
    rw [← hl] at far near
    --> far : X ≤ x → growth γ N x * (ν * x ^ 2) ≤ op height P (barrier l A (growth γ N)) x y
    --> near : growth γ N x * (ν * x ^ 2) ≤ op height (P + deficit l γ N) (barrier l A (growth γ N)) x y
    have low := lt_of_lt_of_le (by positivity) (prof_low l0 A0 x1 y0 y1) (a := 0)
    --> low : 0 < l * x * prof A (l * x * y)
    refine ⟨mul_pos (by unfold growth; positivity) low, fun q => key _ (far q.le), fun q => ⟨key _ near, ?_⟩⟩
    --> q : x ≤ X  ⊢ t * barrier l A (growth γ N) (x, y) * (deficit l γ N + δ) < δ * v (x, y)
    obtain ⟨b1, b2⟩ := prof_bounds A0.le (show 0 ≤ l * x * y by positivity)
    --> b1 : 1 / (1 + 3 * (l * x * y)) ≤ prof A (l * x * y);  b2 : prof A (l * x * y) ≤ A + 1
    have b0 : 0 ≤ prof A (l * x * y) := le_trans (by positivity) b1
    have w1 : 1 / x ≤ 1 := (div_le_one p).2 x1
    have w4 : (1 / x) ^ 4 ≤ 1 / x := pow_le_of_le_one (by positivity) w1 (by simp)
    calc _ ≤ t * (Real.exp (β * x + (5 * θ * X + N)) * (1 / x) * (l * x * (A + 1))) * (deficit l γ N + δ) := by
          unfold barrier growth; dsimp only
          --> ⊢ t * (Real.exp (γ * x + N * (1 / x) ^ 4) * (1 / x) ^ 4 * (l * x * prof A (l * x * y))) * (deficit l γ N + δ) ≤ …
          gcongr t * (Real.exp ?_ * ?_ * (l * x * ?_)) * _
          --> ⊢ γ * x + N * (1 / x) ^ 4 ≤ β * x + (5 * θ * X + N)
          rw [hγ]; /-> ⊢ (β + 5 * θ) * x + N * (1 / x) ^ 4 ≤ β * x + (5 * θ * X + N) -/ linarith [mul_le_mul_of_nonneg_left (w4.trans w1) N0.le, mul_le_mul_of_nonneg_left q θ0.le]
      _ = Real.exp (β * x) * (t * (Real.exp (5 * θ * X + N) * (l * (A + 1))) * (deficit l γ N + δ)) := by
          rw [Real.exp_add]; /-> ⊢ t * (Real.exp (β * x) * Real.exp (5 * θ * X + N) * (1 / x) * (l * x * (A + 1))) * (deficit l γ N + δ) = … -/ field_simp
      _ < Real.exp (β * x) * (δ * m) := by gcongr
      _ ≤ _ := by linarith [mul_le_mul_of_nonneg_left (core x y x1 y0 y1 q) δ0.le]
  --> ⊢ ∃ R, ∀ (x y : ℝ), 0 ≤ y → y ≤ 1 → R < x → |v (x, y)| < t * barrier l A (growth γ N) (x, y)
  · obtain ⟨M, size⟩ := size
    --> M : ℝ;  size : ∀ (x y : ℝ), 1 ≤ x → 0 ≤ y → y ≤ 1 → |v (x, y)| ≤ Real.exp (β * x) * M
    have := (Real.tendsto_exp_atTop.comp (tendsto_id.const_mul_atTop θ0)).atTop_mul_const
      (show 0 < (θ * Real.exp 1) ^ 4 * t * (l / (1 + 3 * l)) by positivity)
    --> this : Tendsto (fun x => (Real.exp ∘ fun x => θ * id x) x * ((θ * Real.exp 1) ^ 4 * t * (l / (1 + 3 * l)))) atTop atTop
    obtain ⟨R, hR⟩ := eventually_atTop.1 ((this.eventually_gt_atTop M).and (eventually_ge_atTop 1))
    --> R : ℝ
    --> hR : ∀ (b : ℝ), R ≤ b → M < (Real.exp ∘ fun x => θ * id x) b * ((θ * Real.exp 1) ^ 4 * t * (l / (1 + 3 * l))) ∧ 1 ≤ b
    refine ⟨R, fun x y y0 y1 q => ?_⟩
    --> x y : ℝ;  y0 : 0 ≤ y;  y1 : y ≤ 1;  q : R < x
    obtain ⟨big, x1⟩ := hR x q.le
    --> big : M < (Real.exp ∘ fun x => θ * id x) x * ((θ * Real.exp 1) ^ 4 * t * (l / (1 + 3 * l)))
    --> x1 : 1 ≤ x
    have p : 0 < x := by linarith
    calc _ ≤ _ := size x y x1 y0 y1
      _ < Real.exp (β * x) * (Real.exp (θ * x) * ((θ * Real.exp 1) ^ 4 * t * (l / (1 + 3 * l)))) := by gcongr; /-> ⊢ M < Real.exp (θ * x) * ((θ * Real.exp 1) ^ 4 * t * (l / (1 + 3 * l))) -/ exact big
      _ = t * (Real.exp (β * x) * Real.exp (θ * x) * (θ * Real.exp 1) ^ 4 * (l / (1 + 3 * l))) := by ring
      _ ≤ _ := mul_le_mul_of_nonneg_left (mul_le_mul (gl x p) (prof_low l0 A0 x1 y0 y1) (by positivity)
        (by unfold growth; positivity)) t0.le

end Atom
end

/-! ## Jacobi polynomials and banded matrices -/

noncomputable section
namespace Numerics
open Atom Finset
open scoped ContDiff

/-- The Legendre polynomial on `[0, 1]`, and the Jacobi polynomial of weight `x`. -/
def pair : ℕ → (ℝ → ℝ) × (ℝ → ℝ)
  | 0 => (fun _ => 1, fun _ => 1)
  | i + 1 => (fun x => 2 * x * (pair i).2 x - (pair i).1 x,
      fun x => ((2 * i + 3) * (2 * x * (pair i).2 x - (pair i).1 x) - (i + 1) * (pair i).2 x) / (i + 2))
def Leg (i : ℕ) := (pair i).1
def Q (i : ℕ) := (pair i).2
lemma Leg_zero : Leg 0 = fun _ => 1 := rfl
lemma Q_zero : Q 0 = fun _ => 1 := rfl
lemma Leg_succ (i : ℕ) : Leg (i + 1) = fun x => 2 * x * Q i x - Leg i x := rfl
lemma Q_succ (i : ℕ) : Q (i + 1) = fun x => ((2 * i + 3) * Leg (i + 1) x - (i + 1) * Q i x) / (i + 2) := rfl

lemma pair_smooth (i : ℕ) : ContDiff ℝ ∞ (Leg i) ∧ ContDiff ℝ ∞ (Q i) := by
  induction i with
  --> ⊢ ContDiff ℝ ∞ (Leg 0) ∧ ContDiff ℝ ∞ (Q 0)
  | zero => exact ⟨contDiff_const, contDiff_const⟩
  --> ih : ContDiff ℝ ∞ (Leg i) ∧ ContDiff ℝ ∞ (Q i)
  --> ⊢ ContDiff ℝ ∞ (Leg (i + 1)) ∧ ContDiff ℝ ∞ (Q (i + 1))
  | succ i ih => obtain ⟨p, q⟩ := ih; simp only [Q_succ, Leg_succ]; /-> p : ContDiff ℝ ∞ (Leg i);  q : ContDiff ℝ ∞ (Q i)  ⊢ (ContDiff ℝ ∞ fun x => 2 * x * Q i x - Leg i x) ∧ ContDiff ℝ ∞ fun x => ((2 * ↑i + 3) * (2 * x * Q i x - Leg i x) - (↑i + 1) * Q i x) / (↑i + 2) -/ constructor <;> fun_prop
@[fun_prop] lemma Q_smooth (i : ℕ) : ContDiff ℝ ∞ (Q i) := (pair_smooth i).2
lemma Leg_der (i x) : HasDerivAt (Leg i) (deriv (Leg i) x) x := ((pair_smooth i).1.differentiable (by simp) x).hasDerivAt
lemma Q_der (i x) : HasDerivAt (Q i) (deriv (Q i) x) x := ((Q_smooth i).differentiable (by simp) x).hasDerivAt
lemma Q_der2 (i x) : HasDerivAt (deriv (Q i)) (deriv (deriv (Q i)) x) x :=
  ((contDiff_infty_iff_deriv.1 (Q_smooth i)).2.differentiable (by simp) x).hasDerivAt
lemma Q_jet (i x) : Jet (Q i) x (deriv (Q i) x) (deriv (deriv (Q i)) x) := ⟨_, .of_forall (Q_der i), rfl, Q_der2 i x⟩

lemma pair_deriv (i : ℕ) (x : ℝ) : deriv (Leg i) x = x * deriv (Q i) x - i * Q i x ∧
    Leg i x = (x * (1 - x) * deriv (Q i) x + (i * x + 1) * Q i x) / (i + 1) := by
  induction i with
  --> ⊢ deriv (Leg 0) x = x * deriv (Q 0) x - ↑0 * Q 0 x ∧ Leg 0 x = (x * (1 - x) * deriv (Q 0) x + (↑0 * x + 1) * Q 0 x) / (↑0 + 1)
  | zero => simp [Leg_zero, Q_zero]
  | succ i ih =>
    --> ih : deriv (Leg i) x = x * deriv (Q i) x - ↑i * Q i x ∧ Leg i x = (x * (1 - x) * deriv (Q i) x + (↑i * x + 1) * Q i x) / (↑i + 1)
    --> ⊢ deriv (Leg (i + 1)) x = x * deriv (Q (i + 1)) x - ↑(i + 1) * Q (i + 1) x ∧ Leg (i + 1) x = (x * (1 - x) * deriv (Q (i + 1)) x + (↑(i + 1) * x + 1) * Q (i + 1) x) / (↑(i + 1) + 1)
    have p := (Leg_der (i + 1) x).unique ((((hasDerivAt_id' x).const_mul 2).fun_mul (Q_der i x)).fun_sub (Leg_der i x))
    --> p : deriv (Leg (i + 1)) x = 2 * 1 * Q i x + 2 * x * deriv (Q i) x - deriv (Leg i) x
    have q := (Q_der (i + 1) x).unique
      ((((Leg_der (i + 1) x).const_mul (2 * i + 3 : ℝ)).fun_sub ((Q_der i x).const_mul (i + 1 : ℝ))).div_const (i + 2 : ℝ))
    --> q : deriv (Q (i + 1)) x = ((2 * ↑i + 3) * deriv (Leg (i + 1)) x - (↑i + 1) * deriv (Q i) x) / (↑i + 2)
    rw [q, p]; simp only [Q_succ, Leg_succ, ih.1, ih.2]; push_cast
    constructor <;> field_simp <;> ring

lemma Q_ode (i : ℕ) (x : ℝ) : i * (i + 2) * Q i x = -(x * (1 - x) * deriv (deriv (Q i)) x + (2 - 3 * x) * deriv (Q i) x) := by
  have v := hasDerivAt_id' x
  --> v : HasDerivAt (fun x => x) 1 x
  have := (Leg_der i x).unique (((((v.fun_mul (v.const_sub 1)).fun_mul (Q_der2 i x)).fun_add
    (((v.const_mul (i : ℝ)).add_const 1).fun_mul (Q_der i x))).div_const (i + 1 : ℝ)).congr_of_eventuallyEq
    (.of_forall fun x => (pair_deriv i x).2))
  --> this : deriv (Leg i) x = ((1 * (1 - x) + x * -1) * deriv (Q i) x + x * (1 - x) * deriv (deriv (Q i)) x + (↑i * 1 * Q i x + (↑i * x + 1) * deriv (Q i) x)) / (↑i + 1)
  rw [(pair_deriv i x).1, eq_div_iff (by positivity)] at this
  --> this : (x * deriv (Q i) x - ↑i * Q i x) * (↑i + 1) = … + …
  linarith

lemma den_ne (i) : den i ≠ 0 := by unfold den; /-> ⊢ ↑(2 * (2 * i + 1) * (2 * i + 3)) ≠ 0 -/ positivity
lemma hi_ne (i) : hi i ≠ 0 := by unfold hi; /-> ⊢ ↑((i + 2) * (2 * i + 1)) ≠ 0 -/ positivity

lemma Q_rec (i : ℕ) (x : ℝ) : den i * (x * Q i x) = lo i * Q (i - 1) x + mid i * Q i x + hi i * Q (i + 1) x := by
  unfold den lo mid hi
  --> ⊢ ↑(2 * (2 * i + 1) * (2 * i + 3)) * (x * Q i x) = ↑(i * (2 * i + 3)) * Q (i - 1) x + ↑(4 * (i + 1) * (i + 1)) * Q i x + ↑((i + 2) * (2 * i + 1)) * Q (i + 1) x
  rcases i with _ | i
  --> ⊢ ↑(2 * (2 * 0 + 1) * (2 * 0 + 3)) * (x * Q 0 x) = ↑(0 * (2 * 0 + 3)) * Q (0 - 1) x + ↑(4 * (0 + 1) * (0 + 1)) * Q 0 x + ↑((0 + 2) * (2 * 0 + 1)) * Q (0 + 1) x
  · simp [Q_succ, Leg_succ, Q_zero, Leg_zero]; /-> ⊢ 6 * x = 4 + 2 * ((3 * (2 * x - 1) - 1) / 2) -/ ring
  --> ⊢ ↑(2 * (2 * (i + 1) + 1) * (2 * (i + 1) + 3)) * (x * Q (i + 1) x) = ↑((i + 1) * (2 * (i + 1) + 3)) * Q (i + 1 - 1) x + ↑(4 * (i + 1 + 1) * (i + 1 + 1)) * Q (i + 1) x + ↑((i + 1 + 2) * (2 * (i + 1) + 1)) * Q (i + 1 + 1) x
  · simp only [Nat.add_sub_cancel, Q_succ, Leg_succ]; push_cast; field_simp; ring

lemma Q_drec (i : ℕ) (x : ℝ) : den i * (x * (1 - x) * deriv (Q i) x) =
    (i + 2) * lo i * (Q (i - 1) x - Q i x) + i * hi i * (Q i x - Q (i + 1) x) := by
  have := (pair_deriv i x).2
  --> this : Leg i x = (x * (1 - x) * deriv (Q i) x + (↑i * x + 1) * Q i x) / (↑i + 1)
  rw [eq_div_iff (by positivity)] at this
  --> this : Leg i x * (↑i + 1) = x * (1 - x) * deriv (Q i) x + (↑i * x + 1) * Q i x
  rw [eq_sub_of_add_eq this.symm]; unfold den lo hi
  --> ⊢ ↑(2 * (2 * i + 1) * (2 * i + 3)) * (Leg i x * (↑i + 1) - (↑i * x + 1) * Q i x) = (↑i + 2) * ↑(i * (2 * i + 3)) * (Q (i - 1) x - Q i x) + ↑i * ↑((i + 2) * (2 * i + 1)) * (Q i x - Q (i + 1) x)
  rcases i with _ | i
  --> this : Leg 0 x * (↑0 + 1) = x * (1 - x) * deriv (Q 0) x + (↑0 * x + 1) * Q 0 x
  --> ⊢ ↑(2 * (2 * 0 + 1) * (2 * 0 + 3)) * (Leg 0 x * (↑0 + 1) - (↑0 * x + 1) * Q 0 x) = (↑0 + 2) * ↑(0 * (2 * 0 + 3)) * (Q (0 - 1) x - Q 0 x) + ↑0 * ↑((0 + 2) * (2 * 0 + 1)) * (Q 0 x - Q (0 + 1) x)
  · simp [Q_zero, Leg_zero]
  --> this : Leg (i + 1) x * (↑(i + 1) + 1) = x * (1 - x) * deriv (Q (i + 1)) x + (↑(i + 1) * x + 1) * Q (i + 1) x
  --> ⊢ ↑(2 * (2 * (i + 1) + 1) * (2 * (i + 1) + 3)) * (Leg (i + 1) x * (↑(i + 1) + 1) - (↑(i + 1) * x + 1) * Q (i + 1) x) = (↑(i + 1) + 2) * ↑((i + 1) * (2 * (i + 1) + 3)) * (Q (i + 1 - 1) x - Q (i + 1) x) + ↑(i + 1) * ↑((i + 1 + 2) * (2 * (i + 1) + 1)) * (Q (i + 1) x - Q (i + 1 + 1) x)
  · simp only [Nat.add_sub_cancel, Q_succ, Leg_succ]; push_cast; field_simp; ring

lemma Leg_le {x : ℝ} (x0 : 0 ≤ x) (x1 : x ≤ 1) (i : ℕ) : |Leg i x| ≤ 1 := by
  rcases x1.eq_or_lt with rfl | l
  --> x0 : 0 ≤ 1;  x1 : 1 ≤ 1  ⊢ |Leg i 1| ≤ 1
  · suffices Leg i 1 = 1 ∧ Q i 1 = 1 by simp [this]
    induction i with
    --> ⊢ Leg 0 1 = 1 ∧ Q 0 1 = 1
    | zero => exact ⟨rfl, rfl⟩
    --> ih : Leg i 1 = 1 ∧ Q i 1 = 1  ⊢ Leg (i + 1) 1 = 1 ∧ Q (i + 1) 1 = 1
    | succ i ih => simp only [Q_succ, Leg_succ, ih]; /-> ⊢ 2 * 1 * 1 - 1 = 1 ∧ ((2 * ↑i + 3) * (2 * 1 * 1 - 1) - (↑i + 1) * 1) / (↑i + 2) = 1 -/ exact ⟨by ring, by field_simp; /-> ⊢ (2 * ↑i + 3) * (2 - 1) - (↑i + 1) = ↑i + 2 -/ ring⟩
  --> l : x < 1
  have : (1 - x) * Leg i x ^ 2 + x * (Q i x - Leg i x) ^ 2 ≤ 1 - x := by
    induction i with
    --> ⊢ (1 - x) * Leg 0 x ^ 2 + x * (Q 0 x - Leg 0 x) ^ 2 ≤ 1 - x
    | zero => simp [Leg_zero, Q_zero]
    | succ i ih =>
      --> ih : (1 - x) * Leg i x ^ 2 + x * (Q i x - Leg i x) ^ 2 ≤ 1 - x
      --> ⊢ (1 - x) * Leg (i + 1) x ^ 2 + x * (Q (i + 1) x - Leg (i + 1) x) ^ 2 ≤ 1 - x
      refine le_trans (sub_nonneg.1 (le_of_le_of_eq (b := x * (2 * i + 3) * ((Q i x - Leg (i + 1) x) / (i + 2)) ^ 2) (by positivity) ?_)) ih
      --> ⊢ x * (2 * ↑i + 3) * ((Q i x - Leg (i + 1) x) / (↑i + 2)) ^ 2 = (1 - x) * Leg i x ^ 2 + x * (Q i x - Leg i x) ^ 2 - ((1 - x) * Leg (i + 1) x ^ 2 + …)
      simp only [Q_succ, Leg_succ]; field_simp; /-> ⊢ x * (2 * ↑i + 3) * (Q i x - (x * 2 * Q i x - Leg i x)) ^ 2 = (↑i + 2) ^ 2 * (Leg i x ^ 2 * (1 - x) + x * (Q i x - Leg i x) ^ 2) - ((x * 2 * Q i x - Leg i x) ^ 2 * (↑i + 2) ^ 2 * (1 - x) + x * ((2 * ↑i + 3) * (x * 2 * Q i x - Leg i x) - Q i x * (↑i + 1) - (x * 2 * Q i x - Leg i x) * (↑i + 2)) ^ 2) -/ ring
  exact (sq_le_one_iff_abs_le_one _).1 (le_of_mul_le_mul_left
    (by linarith [mul_nonneg x0 (sq_nonneg (Q i x - Leg i x))]) (sub_pos.2 l))

lemma Q_le {x : ℝ} (x0 : 0 ≤ x) (x1 : x ≤ 1) (i : ℕ) : |Q i x| ≤ i + 1 := by
  induction i with
  --> ⊢ |Q 0 x| ≤ ↑0 + 1
  | zero => simp [Q_zero]
  | succ i ih =>
    --> ih : |Q i x| ≤ ↑i + 1  ⊢ |Q (i + 1) x| ≤ ↑(i + 1) + 1
    have p := abs_le.1 (Leg_le x0 x1 (i + 1)); have q := abs_le.1 ih; have r : (0 : ℝ) ≤ i := i.cast_nonneg
    --> p : -1 ≤ Leg (i + 1) x ∧ Leg (i + 1) x ≤ 1;  q : -(↑i + 1) ≤ Q i x ∧ Q i x ≤ ↑i + 1
    rw [Q_succ, abs_le, le_div_iff₀ (by positivity), div_le_iff₀ (by positivity)]; push_cast
    --> ⊢ -(↑i + 1 + 1) * (↑i + 2) ≤ (2 * ↑i + 3) * Leg (i + 1) x - (↑i + 1) * Q i x ∧ (2 * ↑i + 3) * Leg (i + 1) x - (↑i + 1) * Q i x ≤ (↑i + 1 + 1) * (↑i + 2)
    constructor <;> nlinarith

lemma Q_le_inv {x : ℝ} (x0 : 0 < x) (x1 : x ≤ 1) (i : ℕ) : |Q i x| ≤ 1 / x := by
  have p := abs_le.1 (Leg_le x0.le x1 (i + 1)); have q := abs_le.1 (Leg_le x0.le x1 i)
  --> p : -1 ≤ Leg (i + 1) x ∧ Leg (i + 1) x ≤ 1;  q : -1 ≤ Leg i x ∧ Leg i x ≤ 1
  simp only [Leg_succ] at p
  --> p : -1 ≤ 2 * x * Q i x - Leg i x ∧ 2 * x * Q i x - Leg i x ≤ 1
  rw [abs_le, ← neg_div, div_le_iff₀ x0, le_div_iff₀ x0]; /-> ⊢ -1 ≤ Q i x * x ∧ Q i x * x ≤ 1 -/ constructor <;> linarith

/-- `T j / s j` are the coefficients of the value `v` at `x`, and lie within `h` of `i`. -/
def Rep (h : ℕ) (s : ℕ → ℝ) (x : ℝ) (i : ℕ) (T : ℕ → ℝ) (v : ℝ) : Prop :=
  (∀ j, i + h < j ∨ j + h < i → T j = 0) ∧ HasSum (fun j => T j / s j * Q j x) v

namespace Rep
variable {h i : ℕ} {s S T : ℕ → ℝ} {x v w : ℝ}
lemma add (p : Rep h s x i S v) (q : Rep h s x i T w) : Rep h s x i (fun j => S j + T j) (v + w) :=
  ⟨fun j e => by simp [p.1 j e, q.1 j e], (p.2.add q.2).congr_fun fun j => by ring⟩
lemma sub (p : Rep h s x i S v) (q : Rep h s x i T w) : Rep h s x i (fun j => S j - T j) (v - w) :=
  ⟨fun j e => by simp [p.1 j e, q.1 j e], (p.2.sub q.2).congr_fun fun j => by ring⟩
lemma mul (p : Rep h s x i S v) (c : ℝ) : Rep h s x i (fun j => c * S j) (c * v) :=
  ⟨fun j e => by simp [p.1 j e], (p.2.mul_left c).congr_fun fun j => by ring⟩
lemma div (p : Rep h s x i S v) (c : ℝ) : Rep h s x i (fun j => S j / c) (v / c) := by
  simpa only [inv_mul_eq_div] using p.mul c⁻¹
lemma mono (p : Rep h s x i S v) (h' i' : ℕ) (e : i + h ≤ i' + h' ∧ i' + h ≤ i + h' := by omega) : Rep h' s x i' S v :=
  ⟨fun j e => p.1 j (by omega), p.2⟩
lemma congr (p : Rep h s x i S v) (e : v = w) : Rep h s x i S w := e ▸ p
end Rep

lemma rep_X (s : ℕ → ℝ) (x : ℝ) (r i : ℕ) : Rep r s x i (fun j => X r (s j) j i) (x ^ r * Q i x) ∨ ∃ j, s j = 0 := by
  refine or_iff_not_imp_right.2 fun ne => ?_
  --> ne : ¬∃ j, s j = 0  ⊢ Rep r s x i (fun j => X r (s j) j i) (x ^ r * Q i x)
  induction r generalizing i with
  | zero =>
    --> ⊢ Rep 0 s x i (fun j => X 0 (s j) j i) (x ^ 0 * Q i x)
    refine ⟨fun j e => by beta_reduce; rw [X, if_pos e], ?_⟩
    --> ⊢ HasSum (fun j => (fun j => X 0 (s j) j i) j / s j * Q j x) (x ^ 0 * Q i x)
    rw [pow_zero, one_mul]
    --> ⊢ HasSum (fun j => (fun j => X 0 (s j) j i) j / s j * Q j x) (Q i x)
    refine (hasSum_ite_eq i (Q i x)).congr_fun fun j => ?_
    --> j : ℕ  ⊢ (fun j => X 0 (s j) j i) j / s j * Q j x = if j = i then Q i x else 0
    beta_reduce; rw [X]
    --> ⊢ (if i + 0 < j ∨ j + 0 < i then 0 else if 0 = 0 then s j else (lo i * X (0 - 1) (s j) j (i - 1) + mid i * X (0 - 1) (s j) j i + hi i * X (0 - 1) (s j) j (i + 1)) / den i) / s j * Q j x = if j = i then Q i x else 0
    by_cases e : j = i
    --> e : j = i
    · simp [e, not_exists.1 ne i]
    --> e : ¬j = i
    · rw [if_pos (by omega)]; /-> ⊢ 0 / s j * Q j x = if j = i then Q i x else 0 -/ simp [e]
  | succ r ih =>
    --> ih : ∀ (i : ℕ), Rep r s x i (fun j => X r (s j) j i) (x ^ r * Q i x)
    --> ⊢ Rep (r + 1) s x i (fun j => X (r + 1) (s j) j i) (x ^ (r + 1) * Q i x)
    have := (((((ih (i - 1)).mono (r + 1) i).mul (lo i)).add (((ih i).mono (r + 1) i).mul (mid i))).add
      (((ih (i + 1)).mono (r + 1) i).mul (hi i))).div (den i)
    --> this : Rep (r + 1) s x i (fun j => (lo i * X r (s j) j (i - 1) + mid i * X r (s j) j i + hi i * X r (s j) j (i + 1)) / den i) ((lo i * (x ^ r * Q (i - 1) x) + mid i * (x ^ r * Q i x) + hi i * (x ^ r * Q (i + 1) x)) / den i)
    convert this using 1
    --> ⊢ (fun j => X (r + 1) (s j) j i) = fun j => (lo i * X r (s j) j (i - 1) + mid i * X r (s j) j i + hi i * X r (s j) j (i + 1)) / den i
    · ext j; rw [X]; split
      --> j : ℕ;  h✝ : i + (r + 1) < j ∨ j + (r + 1) < i
      --> ⊢ 0 = (lo i * X r (s j) j (i - 1) + mid i * X r (s j) j i + hi i * X r (s j) j (i + 1)) / den i
      · exact (this.1 j ‹_›).symm
      --> j : ℕ;  h✝ : ¬(i + (r + 1) < j ∨ j + (r + 1) < i)
      --> ⊢ (if r + 1 = 0 then s j else (lo i * X (r + 1 - 1) (s j) j (i - 1) + mid i * X (r + 1 - 1) (s j) j i + hi i * X (r + 1 - 1) (s j) j (i + 1)) / den i) = …
      · simp
    --> ⊢ x ^ (r + 1) * Q i x = (lo i * (x ^ r * Q (i - 1) x) + mid i * (x ^ r * Q i x) + hi i * (x ^ r * Q (i + 1) x)) / den i
    · rw [eq_div_iff (den_ne i)]; /-> ⊢ x ^ (r + 1) * Q i x * den i = … + hi i * (x ^ r * Q (i + 1) x) -/ linear_combination x ^ r * Q_rec i x

def ND (r : ℕ) (s : ℝ) (j i : ℕ) : ℝ := b * D r s j i - a * D (r + 1) s j i
def MND (r : ℕ) (s : ℝ) (j i : ℕ) : ℝ := b * ND r s j i + (1 - a) * ND (r + 1) s j i

section
variable {s : ℕ → ℝ} (p : ∀ j, 0 < s j) (x : ℝ) (i h r : ℕ)
include p
lemma rX (e : r ≤ h := by omega) : Rep h s x i (fun j => X r (s j) j i) (x ^ r * Q i x) :=
  ((rep_X s x r i).resolve_right fun ⟨j, e⟩ => (p j).ne' e).mono h i
lemma rD (e : r + 1 ≤ h := by omega) : Rep h s x i (fun j => D r (s j) j i) (x ^ r * (x * (1 - x) * deriv (Q i) x)) := by
  refine ((((((rX p x (i - 1) r r).mono h i).sub (rX p x i h r)).mul ((i + 2) * lo i)).add
    (((rX p x i h r).sub ((rX p x (i + 1) r r).mono h i)).mul (i * hi i))).div (den i)).congr ?_
  --> ⊢ ((↑i + 2) * lo i * (x ^ r * Q (i - 1) x - x ^ r * Q i x) + ↑i * hi i * (x ^ r * Q i x - x ^ r * Q (i + 1) x)) / den i = x ^ r * (x * (1 - x) * deriv (Q i) x)
  rw [div_eq_iff (den_ne i)]; /-> ⊢ … + … = … * den i -/ linear_combination -x ^ r * Q_drec i x
lemma rNX (e : r + 1 ≤ h := by omega) : Rep h s x i (fun j => NX r (s j) j i) ((b - a * x) * x ^ r * Q i x) :=
  (((rX p x i h r).mul b).sub ((rX p x i h (r + 1)).mul a)).congr (by ring)
lemma rNNX (e : r + 2 ≤ h := by omega) : Rep h s x i (fun j => NNX r (s j) j i) ((b - a * x) ^ 2 * x ^ r * Q i x) :=
  (((rNX p x i h r).mul b).sub ((rNX p x i h (r + 1)).mul a)).congr (by ring)
lemma rNNN (e : 3 ≤ h := by omega) : Rep h s x i (fun j => NNN (s j) j i) ((b - a * x) ^ 3 * Q i x) :=
  (((rNNX p x i h 0).mul b).sub ((rNNX p x i h 1).mul a)).congr (by ring)
lemma rND (e : r + 2 ≤ h := by omega) :
    Rep h s x i (fun j => ND r (s j) j i) ((b - a * x) * x ^ r * (x * (1 - x) * deriv (Q i) x)) :=
  (((rD p x i h r).mul b).sub ((rD p x i h (r + 1)).mul a)).congr (by ring)
lemma rMND (e : r + 3 ≤ h := by omega) :
    Rep h s x i (fun j => MND r (s j) j i) ((b + (1 - a) * x) * (b - a * x) * x ^ r * (x * (1 - x) * deriv (Q i) x)) :=
  (((rND p x i h r).mul b).add ((rND p x i h (r + 1)).mul (1 - a))).congr (by ring)
end

/-- `F` is the banded matrix, with rows scaled by `s`, of an operator that takes `Q i` to the value `v i` at `x`. -/
def Band (h w : ℕ) (s : ℕ → ℝ) (x : ℝ) (F : ℕ → ℕ → ℝ) (v : ℕ → ℝ) : Prop :=
  ∀ (f : ℕ → ℝ) (n N : ℕ), (∀ i, n ≤ i → f i = 0) → n + h ≤ N →
    ∑ i ∈ range n, f i * v i = ∑ j ∈ range N, (∑ o ∈ range w, F j o * f (j + o - h)) * (Q j x / s j)

lemma band {h s x} {v : ℕ → ℝ} (T : ℕ → ℕ → ℝ) (R : ∀ i, Rep h s x i (fun j => T j i) (v i)) :
    Band h (2 * h + 1) s x (fun j o => if j + o < h then 0 else T j (j + o - h)) v := by
  intro f n N z le
  --> f : ℕ → ℝ;  n N : ℕ;  z : ∀ (i : ℕ), n ≤ i → f i = 0;  le : n + h ≤ N
  --> ⊢ ∑ i ∈ range n, f i * v i = ∑ j ∈ range N, (∑ o ∈ range (2 * h + 1), … j o * f (j + o - h)) * (Q j x / s j)
  have e : ∀ i ∈ range n, f i * v i = ∑ j ∈ range N, T j i * f i * (Q j x / s j) := fun i hi => by
    --> i : ℕ;  hi : i ∈ range n  ⊢ f i * v i = ∑ j ∈ range N, T j i * f i * (Q j x / s j)
    rw [(R i).2.unique (hasSum_sum_of_ne_finset_zero (s := range N) fun j hj => by
      --> j : ℕ;  hj : j ∉ range N  ⊢ (fun j => T j i) j / s j * Q j x = 0
      simp [(R i).1 j (by simp at hi hj; omega)]), mul_sum]
    --> ⊢ ∑ i_1 ∈ range N, f i * ((fun j => T j i) i_1 / s i_1 * Q i_1 x) = ∑ j ∈ range N, T j i * f i * (Q j x / s j)
    exact sum_congr rfl fun j _ => by ring
  rw [sum_congr rfl e, sum_comm]
  --> ⊢ ∑ y ∈ range N, ∑ x_1 ∈ range n, T y x_1 * f x_1 * (Q y x / s y) = …
  refine sum_congr rfl fun j _ => ?_
  --> j : ℕ;  x✝ : j ∈ range N  ⊢ ∑ x_1 ∈ range n, T j x_1 * f x_1 * (Q j x / s j) = …
  rw [← sum_mul]; congr 1; symm
  --> ⊢ ∑ o ∈ range (2 * h + 1), … = ∑ i ∈ range n, T j i * f i
  have ok : ∀ o, (if j + o < h then 0 else T j (j + o - h)) * f (j + o - h) ≠ 0 → ¬j + o < h := fun o e l => e (by simp [l])
  refine sum_bij_ne_zero (fun o _ _ => j + o - h) (fun o _ e => ?_) (fun o _ e o' _ e' _ => ?_) (fun i _ e => ?_) fun o _ e => ?_
  --> o : ℕ;  x✝ : o ∈ range (2 * h + 1)
  --> e : (fun j o => if j + o < h then 0 else T j (j + o - h)) j o * f (j + o - h) ≠ 0
  --> ⊢ j + o - h ∈ range n
  · exact mem_range.2 (not_le.1 fun l => e (by simp [z _ l]))
  --> o : ℕ;  x✝² : o ∈ range (2 * h + 1)
  --> e : (fun j o => if j + o < h then 0 else T j (j + o - h)) j o * f (j + o - h) ≠ 0;  o' : ℕ
  --> x✝¹ : o' ∈ range (2 * h + 1)
  --> e' : (fun j o => if j + o < h then 0 else T j (j + o - h)) j o' * f (j + o' - h) ≠ 0
  --> x✝ : j + o - h = j + o' - h  ⊢ o = o'
  · have := ok o e; have := ok o' e'; /-> this✝ : ¬j + o < h;  this : ¬j + o' < h -/ omega
  --> i : ℕ;  x✝ : i ∈ range n;  e : T j i * f i ≠ 0
  --> ⊢ ∃ a, ∃ (_ : a ∈ range (2 * h + 1)) (_ : … j a * f (j + a - h) ≠ 0), j + a - h = i
  · have : ¬(i + h < j ∨ j + h < i) := fun l => left_ne_zero_of_mul e ((R i).1 j l)
    have q : j + (i + h - j) - h = i := by omega
    exact ⟨i + h - j, mem_range.2 (by omega), by beta_reduce; rwa [if_neg (by omega), q], q⟩
  --> o : ℕ;  x✝ : o ∈ range (2 * h + 1)
  --> e : (fun j o => if j + o < h then 0 else T j (j + o - h)) j o * f (j + o - h) ≠ 0
  --> ⊢ (fun j o => if j + o < h then 0 else T j (j + o - h)) j o * f (j + o - h) = T j (j + o - h) * f (j + o - h)
  · simp only [if_neg (ok o e)]

lemma Band.two {h w s x F v h' w' s' y G v'} (p : Band h w s x F v) (q : Band h' w' s' y G v') {c : ℕ → ℕ → ℝ} {n m : ℕ}
    (z : ∀ i l, n ≤ i ∨ m ≤ l → c i l = 0) (N M : ℕ) (le : n + h ≤ N ∧ m + h' ≤ M := by omega) :
    ∑ i ∈ range n, ∑ l ∈ range m, c i l * (v i * v' l) = ∑ j ∈ range N, ∑ k ∈ range M,
      (∑ o' ∈ range w', G k o' * ∑ o ∈ range w, F j o * c (j + o - h) (k + o' - h')) * (Q j x / s j * (Q k y / s' k)) := by
  rw [sum_comm]
  --> ⊢ ∑ y ∈ range m, ∑ x ∈ range n, c x y * (v x * v' y) = …
  simp only [← mul_assoc, ← sum_mul, fun l => p (c · l) n N (fun i e => z i l (.inl e)) le.1]
  --> ⊢ ∑ x_1 ∈ range m, (∑ j ∈ range N, (∑ o ∈ range w, F j o * c (j + o - h) x_1) * (Q j x / s j)) * v' x_1 = ∑ x_1 ∈ range N, ∑ x_2 ∈ range M, (∑ o' ∈ range w', G x_2 o' * ∑ o ∈ range w, F x_1 o * c (x_1 + o - h) (x_2 + o' - h')) * (Q x_1 x / s x_1) * (Q x_2 y / s' x_2)
  simp only [sum_mul (s := range N)]
  --> ⊢ ∑ x_1 ∈ range m, ∑ i ∈ range N, (∑ o ∈ range w, F i o * c (i + o - h) x_1) * (Q i x / s i) * v' x_1 = …
  rw [sum_comm]
  --> ⊢ ∑ y ∈ range N, ∑ x_1 ∈ range m, (∑ o ∈ range w, F y o * c (y + o - h) x_1) * (Q y x / s y) * v' x_1 = …
  refine sum_congr rfl fun j _ => ?_
  --> j : ℕ;  x✝ : j ∈ range N
  --> ⊢ ∑ x_1 ∈ range m, (∑ o ∈ range w, F j o * c (j + o - h) x_1) * (Q j x / s j) * v' x_1 = ∑ x_1 ∈ range M, (∑ o' ∈ range w', G x_1 o' * ∑ o ∈ range w, F j o * c (j + o - h) (x_1 + o' - h')) * (Q j x / s j) * (Q x_1 y / s' x_1)
  simp only [mul_right_comm _ (Q j x / s j), ← sum_mul]
  --> ⊢ (∑ i ∈ range m, (∑ o ∈ range w, F j o * c (j + o - h) i) * v' i) * (Q j x / s j) = (∑ i ∈ range M, (∑ o' ∈ range w', G i o' * ∑ o ∈ range w, F j o * c (j + o - h) (i + o' - h')) * (Q i y / s' i)) * (Q j x / s j)
  rw [q (fun l => ∑ o ∈ range w, F j o * c (j + o - h) l) m M (fun l e => by simp [z _ l (.inr e)]) le.2]

lemma monomial_eq (w i : ℕ) : (∀ l, i < l → monomial w i l = 0) ∧
    ∀ t, HasSum (fun l => monomial w i l * t ^ l) (Q i (left w + (1 - left w) * t)) := by
  induction i using Nat.strong_induction_on with | _ i ih => ?_
  --> ih : ∀ m < i, (∀ (l : ℕ), m < l → monomial w m l = 0) ∧ ∀ (t : ℝ), HasSum (fun l => monomial w m l * t ^ l) (Q m (left w + (1 - left w) * t))
  rcases i with _ | i
  --> ih : ∀ m < 0, (∀ (l : ℕ), m < l → monomial w m l = 0) ∧ ∀ (t : ℝ), HasSum (fun l => monomial w m l * t ^ l) (Q m (left w + (1 - left w) * t))
  --> ⊢ (∀ (l : ℕ), 0 < l → monomial w 0 l = 0) ∧ ∀ (t : ℝ), HasSum (fun l => monomial w 0 l * t ^ l) (Q 0 (left w + (1 - left w) * t))
  · refine ⟨fun l e => by rw [monomial]; simp [e.ne'], fun t => (hasSum_ite_eq 0 (1 : ℝ)).congr_fun fun l => ?_⟩
    --> t : ℝ;  l : ℕ  ⊢ monomial w 0 l * t ^ l = if l = 0 then 1 else 0
    rw [monomial]; /-> ⊢ (if 0 = 0 then if l = 0 then 1 else 0 else ((den (0 - 1) * left w - mid (0 - 1)) * monomial w (0 - 1) l - lo (0 - 1) * monomial w (0 - 1 - 1) l + den (0 - 1) * (1 - left w) * if l = 0 then 0 else monomial w (0 - 1) (l - 1)) / hi (0 - 1)) * t ^ l = if l = 0 then 1 else 0 -/ simp +contextual
  --> ih : ∀ m < i + 1, …
  --> ⊢ (∀ (l : ℕ), i + 1 < l → monomial w (i + 1) l = 0) ∧ ∀ (t : ℝ), HasSum (fun l => monomial w (i + 1) l * t ^ l) (Q (i + 1) (left w + (1 - left w) * t))
  obtain ⟨z1, s1⟩ := ih i (by omega); obtain ⟨z2, s2⟩ := ih (i - 1) (by omega)
  --> z1 : ∀ (l : ℕ), i < l → monomial w i l = 0
  --> s1 : ∀ (t : ℝ), HasSum (fun l => monomial w i l * t ^ l) (Q i (left w + (1 - left w) * t))
  --> z2 : ∀ (l : ℕ), i - 1 < l → monomial w (i - 1) l = 0
  --> s2 : ∀ (t : ℝ), HasSum (fun l => monomial w (i - 1) l * t ^ l) (Q (i - 1) (left w + (1 - left w) * t))
  refine ⟨fun l e => by rw [monomial]; simp [z1 l (by omega), z1 (l - 1) (by omega), z2 l (by omega)], fun t => ?_⟩
  --> t : ℝ
  have s3 : HasSum (fun l => (if l = 0 then 0 else monomial w i (l - 1)) * t ^ l) (Q i (left w + (1 - left w) * t) * t) := by
    rw [← hasSum_nat_add_iff' 1]; /-> ⊢ HasSum (fun n => (if n + 1 = 0 then 0 else monomial w i (n + 1 - 1)) * t ^ (n + 1)) (Q i (left w + (1 - left w) * t) * t - ∑ i_1 ∈ range 1, (if i_1 = 0 then 0 else monomial w i (i_1 - 1)) * t ^ i_1) -/ simpa [pow_succ, mul_assoc] using (s1 t).mul_right t
  convert ((((s1 t).mul_left (den i * left w - mid i)).sub ((s2 t).mul_left (lo i))).add
    (s3.mul_left (den i * (1 - left w)))).div_const (hi i) using 1
  --> ⊢ Real.instAddCommMonoid = Field.toSemifield.toDivisionSemiring.toAddCommMonoid
  · rfl
  --> ⊢ … = fun i_1 => ((den i * left w - mid i) * (monomial w i i_1 * t ^ i_1) - lo i * (monomial w (i - 1) i_1 * t ^ i_1) + den i * (1 - left w) * ((if i_1 = 0 then 0 else monomial w i (i_1 - 1)) * t ^ i_1)) / hi i
  · ext l; rw [monomial, if_neg (by omega), Nat.add_sub_cancel]; /-> l : ℕ  ⊢ ((den i * left w - mid i) * monomial w i l - lo i * monomial w (i - 1) l + den i * (1 - left w) * if l = 0 then 0 else monomial w i (l - 1)) / hi i * t ^ l = ((den i * left w - mid i) * (monomial w i l * t ^ l) - lo i * (monomial w (i - 1) l * t ^ l) + den i * (1 - left w) * ((if l = 0 then 0 else monomial w i (l - 1)) * t ^ l)) / hi i -/ ring
  --> ⊢ Q (i + 1) (left w + (1 - left w) * t) = ((den i * left w - mid i) * Q i (left w + (1 - left w) * t) - lo i * Q (i - 1) (left w + (1 - left w) * t) + den i * (1 - left w) * (Q i (left w + (1 - left w) * t) * t)) / hi i
  · rw [eq_div_iff (hi_ne i)]; /-> ⊢ … * hi i = … + … -/ linarith [Q_rec i (left w + (1 - left w) * t)]

lemma bernstein_eq (w : ℕ) {x : ℝ} (x0 : left w ≤ x) (x1 : x ≤ 1) : ∃ e : ℕ → ℝ, (∀ p, 0 ≤ e p) ∧
    ∀ i ≤ degree w, Q i x = ∑ p ∈ range (degree w + 1), bernstein w i p * e p := by
  obtain ⟨s, t, s0, t0, st, hx⟩ := Icc_subset_segment (𝕜 := ℝ) ⟨x0, x1⟩
  --> s t : ℝ;  s0 : 0 ≤ s;  t0 : 0 ≤ t;  st : s + t = 1;  hx : s • left w + t • 1 = x
  refine ⟨fun p => s ^ p * t ^ (degree w - p), fun p => by positivity, fun i le => ?_⟩
  --> i : ℕ;  le : i ≤ degree w
  --> ⊢ Q i x = ∑ p ∈ range (degree w + 1), bernstein w i p * (fun p => s ^ p * t ^ (degree w - p)) p
  obtain ⟨z, h⟩ := monomial_eq w i
  --> z : ∀ (l : ℕ), i < l → monomial w i l = 0
  --> h : ∀ (t : ℝ), HasSum (fun l => monomial w i l * t ^ l) (Q i (left w + (1 - left w) * t))
  rw [show x = left w + (1 - left w) * t by rw [← hx, eq_sub_of_add_eq st]; simp; /-> ⊢ (1 - t) * left w + t = left w + (1 - left w) * t -/ ring,
    (h t).unique (hasSum_sum_of_ne_finset_zero (s := range (degree w + 1)) fun l e => by simp [z l (by simp at e; /-> l : ℕ;  e : degree w < l  ⊢ i < l -/ omega)])]
  --> ⊢ ∑ b ∈ range (degree w + 1), monomial w i b * t ^ b = …
  simp only [bernstein, sum_mul]
  --> ⊢ … = ∑ p ∈ range (degree w + 1), ∑ i_1 ∈ range (degree w + 1), monomial w i i_1 * binomial (degree w - i_1) p * (s ^ p * t ^ (degree w - p))
  rw [sum_comm]
  --> ⊢ … = ∑ y ∈ range (degree w + 1), ∑ x ∈ range (degree w + 1), monomial w i y * binomial (degree w - y) x * (s ^ x * t ^ (degree w - x))
  refine sum_congr rfl fun l hl => ?_
  --> l : ℕ;  hl : l ∈ range (degree w + 1)
  --> ⊢ monomial w i l * t ^ l = ∑ x ∈ range (degree w + 1), monomial w i l * binomial (degree w - l) x * (s ^ x * t ^ (degree w - x))
  rw [← mul_one (_ * t ^ l), ← one_pow (degree w - l), ← st, add_pow, mul_sum]
  --> ⊢ ∑ i_1 ∈ range (degree w - l + 1), monomial w i l * t ^ l * (s ^ i_1 * t ^ (degree w - l - i_1) * ↑((degree w - l).choose i_1)) = …
  rw [mem_range] at hl
  --> hl : l < degree w + 1
  refine sum_subset_zero_on_sdiff (range_mono (by omega)) (fun p hp => ?_) fun p hp => ?_
  --> p : ℕ;  hp : p ∈ range (degree w + 1) \ range (degree w - l + 1)
  --> ⊢ monomial w i l * binomial (degree w - l) p * (s ^ p * t ^ (degree w - p)) = 0
  · simp [binomial, Nat.choose_eq_zero_of_lt (show degree w - l < p by simp at hp; /-> hp : p ≤ degree w ∧ degree w - l < p -/ omega)]
  --> p : ℕ;  hp : p ∈ range (degree w - l + 1)
  --> ⊢ monomial w i l * t ^ l * (s ^ p * t ^ (degree w - l - p) * ↑((degree w - l).choose p)) = monomial w i l * binomial (degree w - l) p * (s ^ p * t ^ (degree w - p))
  · rw [show degree w - p = l + (degree w - l - p) by simp at hp; omega, binomial]; /-> ⊢ … = monomial w i l * ↑((degree w - l).choose p) * (s ^ p * t ^ (l + (degree w - l - p))) -/ ring

end Numerics
end

/-! ## Inside a strip, the residual is a multiple of the correction -/

noncomputable section
namespace Numerics
open Finset

section
variable (tm : ℝ → ℕ → ℝ) (g h j k : ℕ)
def pairAt (u v : ℝ) (x : ℕ) := tm u x + tm v (x + h)
def fiveAt (f : ℕ → ℝ) (o x : ℕ) :=
  pairAt tm h (f o) (f (o + 1)) x + pairAt tm h (f (o + 2)) (f (o + 3)) (x + 2 * h) + tm (f (o + 4)) (x + 4 * h)
def sevenAt (f : ℕ → ℝ) (x' x : ℕ) :=
  pairAt tm h (f 0) (f 1) x' + pairAt tm h (f 2) (f 3) (x + 2 * h) + pairAt tm h (f 4) (f 5) (x + 4 * h) + tm (f 6) (x + 6 * h)
def zzAt (r x : ℕ) := sevenAt tm h (FM r 1) x x
def zAt (l : ℕ) := if h = 18 * g + 9 then tm 1 (8 * g + l) else zzAt tm h (j + 5) (l + if k + l = 1 then 2 * h - 2 * g - 7 else 2 * h - 3)
def wAt (o l : ℕ) := fiveAt tm h (FU j) o (l + if k + l = 1 then 3 * h - 2 * g - 7 else 3 * h - 3)
def colAt (l x : ℕ) := sevenAt tm h (FC (j + 5) k l) (x + 0 * h) x
def rest0 := more (colAt tm h j k 7 (2 * ((k + 4) / 8) + (2 * h - 2 * g - 4) - k) + colAt tm h j k 8 (2 * ((k + 4) / 8) + (2 * h - 2 * g - 4) - k - 1))
  (FU j 10) (more (two (HM k 3) (wAt tm g h j k 0 1) (HM k 4) (wAt tm g h j k 0 2)) (HM k 5) (wAt tm g h j k 0 3))
def rest1 (x : ℕ) := if (k + 1) % 8 < 2 then rest0 tm g h j k
  else more (rest0 tm g h j k) (HM k 6) (pairAt tm h (FU j 11) (FU j 12) x + tm (FU j 13) (x + 2 * h))
def rest2 (t : ℕ) := if (k + 2) % 8 < 4 then rest1 tm g h j k (4 * h - 2 + 2 * t)
  else rest1 tm g h j k (4 * h - 2 + 2 * t) + colAt tm h j k (1 + 4 * t) (2 * h - 3 + 4 * t)
def rest3 (t : ℕ) := if (k + 3) % 8 < 6 then rest2 tm g h j k t else rest2 tm g h j k t + colAt tm h j k (6 * t) (2 * h - 4 + 6 * t)
def stepAt := step j k (zAt tm g h j k 1) (zAt tm g h j k 2) (zAt tm g h j k 3)
  (more (two (H k 3 1) (zAt tm g h j k 0) (H k 3 5) (zAt tm g h j k 4)) (H k 0 3) (wAt tm g h j k 5 2))
  (rest3 tm g h j k (k % 8 / 4)) (fiveAt tm h (FA (j + 5)) 1 (h - 1) + fiveAt tm h (FA (j + 5)) 6 (6 * h - 1))
def sparseAt (p t c : ℕ) :=
  let f (l : ℕ) := tm (Nat.cast (if c = 0 then 1 else (l + 1) * (16 * (g - t) + l + 3))) (p + l - 8 * t - 1)
  let ff (l : ℕ) := f l + f (l + 1) + f (l + 2) + f (l + 3)
  if g < t then tm (-1) 0 - tm 1 1 else tm 1 1 + tm (Nat.cast (16 * c * (8 * (g - t) + 5))) 2 + ff 0 + ff 4
def lineAt (S : ℕ → ℝ) (i p : ℕ) :=
  if 10 * g + 5 < p then (if i < 9 * h then 0 else zzAt tm h (j + 4) (h + if p = 18 * g + 7 then 8 * g + 1 else 10 * g + 5))
  else if 8 * g + 4 < p then sparseAt tm g p ((p - (8 * g + 3)) / 2) ((p + 1) % 2) else if 8 * g < p then 0
  else if i < 10 * h then S k else if extent j ≤ k then 0 else stepAt tm g h j k
end

/-- `T` obeys the recursion of a strip. -/
def Valid (T : ℕ → ℝ) (g h top : ℕ) : Prop := ∃ S : ℕ → ℕ → ℝ, ∀ i,
  T i = lineAt (fun v x => if i = 0 then 0 else v * T (i - 1 - x)) g h (top - i / h) (8 * g - i % h) (S (i / h)) i (i % h)

lemma Valid.ite {c : Prop} [Decidable c] {T g h t T' g' h' t'} (p : Valid T g h t) (q : Valid T' g' h' t') :
    Valid (fun i => if c then T i else T' i) (if c then g else g') (if c then h else h') (if c then t else t') := by
  by_cases e : c <;> simpa [e]

lemma stored_valid (s : ℕ) : ∃ T : ℕ → ℝ, (∀ f i, stored s f i = f * T i) ∧ Valid T (stripHeight s) (stripLength s) (stripTop s) := by
  unfold stored stripHeight stripLength stripTop
  refine ⟨_, fun _ _ => rfl, ?_⟩
  exact (.ite (.ite (.ite (.ite (.ite (.ite ⟨S0, T0.eq_def⟩
    ⟨S1, T1.eq_def⟩)
    (.ite ⟨S2, T2.eq_def⟩
    ⟨S3, T3.eq_def⟩))
    (.ite (.ite ⟨S4, T4.eq_def⟩
    ⟨S5, T5.eq_def⟩)
    (.ite ⟨S6, T6.eq_def⟩
    ⟨S7, T7.eq_def⟩)))
    (.ite (.ite (.ite ⟨S8, T8.eq_def⟩
    ⟨S9, T9.eq_def⟩)
    (.ite ⟨S10, T10.eq_def⟩
    ⟨S11, T11.eq_def⟩))
    (.ite (.ite ⟨S12, T12.eq_def⟩
    ⟨S13, T13.eq_def⟩)
    (.ite ⟨S14, T14.eq_def⟩
    ⟨S15, T15.eq_def⟩))))
    (.ite (.ite (.ite (.ite ⟨S16, T16.eq_def⟩
    ⟨S17, T17.eq_def⟩)
    (.ite ⟨S18, T18.eq_def⟩
    ⟨S19, T19.eq_def⟩))
    (.ite (.ite ⟨S20, T20.eq_def⟩
    ⟨S21, T21.eq_def⟩)
    (.ite ⟨S22, T22.eq_def⟩
    ⟨S23, T23.eq_def⟩)))
    (.ite (.ite (.ite ⟨S24, T24.eq_def⟩
    ⟨S25, T25.eq_def⟩)
    (.ite ⟨S26, T26.eq_def⟩
    ⟨S27, T27.eq_def⟩))
    (.ite (.ite ⟨S28, T28.eq_def⟩
    ⟨S29, T29.eq_def⟩)
    (.ite ⟨S30, T30.eq_def⟩
    ⟨S31, T31.eq_def⟩)))))
    (.ite (.ite (.ite (.ite (.ite ⟨S32, T32.eq_def⟩
    ⟨S33, T33.eq_def⟩)
    (.ite ⟨S34, T34.eq_def⟩
    ⟨S35, T35.eq_def⟩))
    (.ite (.ite ⟨S36, T36.eq_def⟩
    ⟨S37, T37.eq_def⟩)
    (.ite ⟨S38, T38.eq_def⟩
    ⟨S39, T39.eq_def⟩)))
    (.ite (.ite (.ite ⟨S40, T40.eq_def⟩
    ⟨S41, T41.eq_def⟩)
    (.ite ⟨S42, T42.eq_def⟩
    ⟨S43, T43.eq_def⟩))
    (.ite (.ite ⟨S44, T44.eq_def⟩
    ⟨S45, T45.eq_def⟩)
    (.ite ⟨S46, T46.eq_def⟩
    ⟨S47, T47.eq_def⟩))))
    (.ite (.ite (.ite (.ite ⟨S48, T48.eq_def⟩
    ⟨S49, T49.eq_def⟩)
    (.ite ⟨S50, T50.eq_def⟩
    ⟨S51, T51.eq_def⟩))
    (.ite (.ite ⟨S52, T52.eq_def⟩
    ⟨S53, T53.eq_def⟩)
    (.ite ⟨S54, T54.eq_def⟩
    ⟨S55, T55.eq_def⟩)))
    (.ite (.ite (.ite ⟨S56, T56.eq_def⟩
    ⟨S57, T57.eq_def⟩)
    (.ite ⟨S58, T58.eq_def⟩
    ⟨S59, T59.eq_def⟩))
    (.ite (.ite ⟨S60, T60.eq_def⟩
    ⟨S61, T61.eq_def⟩)
    (.ite ⟨S62, T62.eq_def⟩
    (.ite ⟨S63, T63.eq_def⟩
    ⟨S64, T64.eq_def⟩)))))))

lemma Valid.at {T g h top} (v : Valid T g h top) (L p : ℕ) (e : 0 < p ∧ p < h := by omega) : ∃ S,
    T (L * h + p) = lineAt (fun v x => v * T (L * h + p - 1 - x)) g h (top - L) (8 * g - p) S (L * h + p) p := by
  obtain ⟨S, v⟩ := v
  --> S : ℕ → ℕ → ℝ
  --> v : ∀ (i : ℕ), T i = lineAt (fun v x => if i = 0 then 0 else v * T (i - 1 - x)) g h (top - i / h) (8 * g - i % h) (S (i / h)) i (i % h)
  refine ⟨S L, (v _).trans ?_⟩
  --> ⊢ lineAt (fun v x => if L * h + p = 0 then 0 else v * T (L * h + p - 1 - x)) g h (top - (L * h + p) / h) (8 * g - (L * h + p) % h) (S ((L * h + p) / h)) (L * h + p) ((L * h + p) % h) = lineAt … g h (top - L) (8 * g - p) (S L) (L * h + p) p
  obtain ⟨d, r⟩ := (Nat.div_mod_unique (a := L * h + p) (d := L) (c := p) (b := h) (by omega)).2 ⟨by ring, e.2⟩
  --> d : (L * h + p) / h = L;  r : (L * h + p) % h = p
  simp only [d, r, if_neg (show L * h + p ≠ 0 by omega)]

/-- `W` and `C` are the partial sums of `Z`. -/
structure Sums (Z W C : ℕ → ℝ) : Prop where
  w : ∀ k, W (k + 1) = W k - Z k
  c : ∀ k, C (k + 1) = C k - (2 * k + 3) * W k

lemma Sums.down {Z W C} (s : Sums Z W C) (k r : ℕ) : C k = C (k + r) + ((k + r + 1) ^ 2 - (k + 1) ^ 2) * W (k + r)
    + ∑ l ∈ range r, ((l + 1) * (2 * k + 3 + l) : ℕ) * Z (k + l) := by
  induction r with
  --> ⊢ C k = C (k + 0) + ((↑k + ↑0 + 1) ^ 2 - (↑k + 1) ^ 2) * W (k + 0) + ∑ l ∈ range 0, …
  | zero => simp
  --> ih : C k = C (k + r) + ((↑k + ↑r + 1) ^ 2 - (↑k + 1) ^ 2) * W (k + r) + ∑ l ∈ range r, ↑((l + 1) * (2 * k + 3 + l)) * Z (k + l)
  --> ⊢ C k = C (k + (r + 1)) + ((↑k + ↑(r + 1) + 1) ^ 2 - (↑k + 1) ^ 2) * W (k + (r + 1)) + ∑ l ∈ range (r + 1), …
  | succ r ih => rw [sum_range_succ, ← add_assoc k, s.w, s.c, ih]; push_cast; /-> ⊢ C (k + r) + ((↑k + ↑r + 1) ^ 2 - (↑k + 1) ^ 2) * W (k + r) + ∑ x ∈ range r, (↑x + 1) * (2 * ↑k + 3 + ↑x) * Z (k + x) = C (k + r) - (2 * (↑k + ↑r) + 3) * W (k + r) + ((↑k + (↑r + 1) + 1) ^ 2 - (↑k + 1) ^ 2) * (W (k + r) - Z (k + r)) + (∑ x ∈ range r, (↑x + 1) * (2 * ↑k + 3 + ↑x) * Z (k + x) + (↑r + 1) * (2 * ↑k + 3 + ↑r) * Z (k + r)) -/ ring

lemma Sums.up {Z W C} (s : Sums Z W C) (k r i : ℕ) (e : k = i + r + 1) : C k = C i + ((i + 1) ^ 2 - (k + 1) ^ 2) * W i
    + ∑ l ∈ range r, ((l + 1) * (2 * k + 1 - l) : ℕ) * Z (k - 2 - l) := by
  induction r generalizing i with
  --> e : k = i + 0 + 1
  --> ⊢ C k = C i + ((↑i + 1) ^ 2 - (↑k + 1) ^ 2) * W i + ∑ l ∈ range 0, ↑((l + 1) * (2 * k + 1 - l)) * Z (k - 2 - l)
  | zero => simp [e, s.c]; /-> ⊢ C i - (2 * ↑i + 3) * W i = C i + ((↑i + 1) ^ 2 - (↑i + 1 + 1) ^ 2) * W i -/ ring
  | succ r ih =>
    --> ih : ∀ (i : ℕ), k = i + r + 1 → C k = C i + ((↑i + 1) ^ 2 - (↑k + 1) ^ 2) * W i + ∑ l ∈ range r, ↑((l + 1) * (2 * k + 1 - l)) * Z (k - 2 - l)
    --> e : k = i + (r + 1) + 1  ⊢ C k = … + ∑ l ∈ range (r + 1), …
    rw [sum_range_succ, ih (i + 1) (by omega), s.w, s.c, show k - 2 - r = i by omega, show 2 * k + 1 - r = 2 * i + r + 5 by omega, e]
    --> ⊢ C i - (2 * ↑i + 3) * W i + ((↑(i + 1) + 1) ^ 2 - (↑(i + (r + 1) + 1) + 1) ^ 2) * (W i - Z i) + ∑ l ∈ range r, ↑((l + 1) * (2 * (i + (r + 1) + 1) + 1 - l)) * Z (i + (r + 1) + 1 - 2 - l) = C i + ((↑i + 1) ^ 2 - (↑(i + (r + 1) + 1) + 1) ^ 2) * W i + (∑ x ∈ range r, ↑((x + 1) * (2 * (i + (r + 1) + 1) + 1 - x)) * Z (i + (r + 1) + 1 - 2 - x) + ↑((r + 1) * (2 * i + r + 5)) * Z i)
    push_cast; /-> ⊢ C i - (2 * ↑i + 3) * W i + ((↑i + 1 + 1) ^ 2 - (↑i + (↑r + 1) + 1 + 1) ^ 2) * (W i - Z i) + ∑ x ∈ range r, (↑x + 1) * ↑(2 * (i + (r + 1) + 1) + 1 - x) * Z (i + (r + 1) - 1 - x) = C i + ((↑i + 1) ^ 2 - (↑i + (↑r + 1) + 1 + 1) ^ 2) * W i + (∑ x ∈ range r, (↑x + 1) * ↑(2 * (i + (r + 1) + 1) + 1 - x) * Z (i + (r + 1) - 1 - x) + (↑r + 1) * (2 * ↑i + ↑r + 5) * Z i) -/ ring

lemma Valid.sums {T g h top} (v : Valid T g h top) (le : 10 * g + 6 ≤ h) (L : ℕ) : ∃ W C, Sums (fun k => T (L * h + 8 * g - k)) W C ∧
    ∀ t ≤ g, T (L * h + 8 * g + 3 + 2 * (g - t)) = W (8 * t) ∧ T (L * h + 8 * g + 3 + 2 * (g - t) + 1) = C (8 * t) := by
  obtain ⟨Z, hZ⟩ : ∃ Z, Z = fun k => T (L * h + 8 * g - k) := ⟨_, rfl⟩
  have ex : ∀ (x : ℝ) (f : ℕ → ℝ), ∃ F : ℕ → ℝ, x = F 0 ∧ ∀ k, F (k + 1) = F k - f k := fun x f =>
    ⟨fun k => x - ∑ l ∈ range k, f l, by simp, by simp [sum_range_succ, sub_sub]⟩
  obtain ⟨W, w0, w⟩ := ex (T (L * h + 8 * g + 3 + 2 * g)) Z
  --> W : ℕ → ℝ;  w0 : T (L * h + 8 * g + 3 + 2 * g) = W 0;  w : ∀ (k : ℕ), W (k + 1) = W k - Z k
  obtain ⟨C, c0, c⟩ := ex (T (L * h + 8 * g + 3 + 2 * g + 1)) fun k => (2 * k + 3) * W k
  --> C : ℕ → ℝ;  c0 : T (L * h + 8 * g + 3 + 2 * g + 1) = C 0
  --> c : ∀ (k : ℕ), C (k + 1) = C k - (2 * ↑k + 3) * W k
  refine ⟨W, C, hZ ▸ ⟨w, c⟩, fun t => ?_⟩
  --> t : ℕ
  --> ⊢ t ≤ g → T (L * h + 8 * g + 3 + 2 * (g - t)) = W (8 * t) ∧ T (L * h + 8 * g + 3 + 2 * (g - t) + 1) = C (8 * t)
  induction t with
  --> ⊢ 0 ≤ g → T (L * h + 8 * g + 3 + 2 * (g - 0)) = W (8 * 0) ∧ T (L * h + 8 * g + 3 + 2 * (g - 0) + 1) = C (8 * 0)
  | zero => exact fun _ => ⟨w0, c0⟩
  | succ t ih =>
    --> ih : t ≤ g → T (L * h + 8 * g + 3 + 2 * (g - t)) = W (8 * t) ∧ T (L * h + 8 * g + 3 + 2 * (g - t) + 1) = C (8 * t)
    --> ⊢ t + 1 ≤ g → T (L * h + 8 * g + 3 + 2 * (g - (t + 1))) = W (8 * (t + 1)) ∧ T (L * h + 8 * g + 3 + 2 * (g - (t + 1)) + 1) = C (8 * (t + 1))
    intro lt
    --> lt : t + 1 ≤ g
    obtain ⟨iw, ic⟩ := ih (by omega)
    --> iw : T (L * h + 8 * g + 3 + 2 * (g - t)) = W (8 * t)
    --> ic : T (L * h + 8 * g + 3 + 2 * (g - t) + 1) = C (8 * t)
    have key : ∀ c < 2, T (L * h + 8 * g + 3 + 2 * (g - t) + c) = T (L * h + 8 * g + 3 + 2 * (g - (t + 1)) + c)
        + (16 * c * (8 * t + 5) : ℕ) * T (L * h + 8 * g + 3 + 2 * (g - (t + 1)) + c - 1)
        + ∑ l ∈ range 8, Nat.cast (if c = 0 then 1 else (l + 1) * (16 * t + l + 3)) * Z (8 * t + l) := fun c c2 => by
      --> c : ℕ;  c2 : c < 2
      --> ⊢ T (L * h + 8 * g + 3 + 2 * (g - t) + c) = T (… + c) + ↑(16 * c * (8 * t + 5)) * T (L * h + 8 * g + 3 + 2 * (g - (t + 1)) + c - 1) + ∑ l ∈ range 8, ↑(if c = 0 then 1 else (l + 1) * (16 * t + l + 3)) * Z (8 * t + l)
      obtain ⟨p, hp⟩ : ∃ p, p = 8 * g + 3 + 2 * (g - t) + c := ⟨_, rfl⟩
      obtain ⟨S, e⟩ := v.at L p
      --> S : ℕ → ℝ
      --> e : T (L * h + p) = lineAt (fun v x => v * T (L * h + p - 1 - x)) g h (top - L) (8 * g - p) S (L * h + p) p
      have z : ∀ l < 8, T (L * h + p - 1 - (p + l - 8 * (g - t) - 1)) = Z (8 * t + l) := fun l _ => by
        --> l : ℕ;  x✝ : l < 8  ⊢ T (L * h + p - 1 - (p + l - 8 * (g - t) - 1)) = Z (8 * t + l)
        rw [hZ]; /-> ⊢ T (L * h + p - 1 - (p + l - 8 * (g - t) - 1)) = (fun k => T (L * h + 8 * g - k)) (8 * t + l) -/ exact congrArg T (by omega)
      rw [show L * h + 8 * g + 3 + 2 * (g - t) + c = L * h + p by omega, e, lineAt, if_neg (by omega), if_pos (by omega),
        show (p - (8 * g + 3)) / 2 = g - t by omega, show (p + 1) % 2 = c by omega, sparseAt, if_neg (by omega),
        show g - (g - t) = t by omega, show L * h + 8 * g + 3 + 2 * (g - (t + 1)) + c = L * h + p - 1 - 1 by omega,
        show L * h + p - 1 - 1 - 1 = L * h + p - 1 - 2 by omega]
      simp (disch := decide) only [z, sum_range_succ, sum_range_zero]; ring_nf
    have k0 := key 0 (by omega); have k1 := key 1 (by omega)
    --> k0 : T (L * h + 8 * g + 3 + 2 * (g - t) + 0) = T (L * h + 8 * g + 3 + 2 * (g - (t + 1)) + 0) + ↑(16 * 0 * (8 * t + 5)) * T (L * h + 8 * g + 3 + 2 * (g - (t + 1)) + 0 - 1) + ∑ l ∈ range 8, ↑(if 0 = 0 then 1 else (l + 1) * (16 * t + l + 3)) * Z (8 * t + l)
    --> k1 : T (L * h + 8 * g + 3 + 2 * (g - t) + 1) = T (L * h + 8 * g + 3 + 2 * (g - (t + 1)) + 1) + ↑(16 * 1 * (8 * t + 5)) * T (L * h + 8 * g + 3 + 2 * (g - (t + 1)) + 1 - 1) + ∑ l ∈ range 8, ↑(if 1 = 0 then 1 else (l + 1) * (16 * t + l + 3)) * Z (8 * t + l)
    simp only [add_zero, Nat.add_sub_cancel, iw, ic, sum_range_succ, sum_range_zero, if_true, one_ne_zero, if_false] at k0 k1
    --> k0 : W (8 * t) = T (L * h + 8 * g + 3 + 2 * (g - (t + 1))) + ↑(16 * 0 * (8 * t + 5)) * T (… - 1) + (0 + ↑1 * Z (8 * t) + ↑1 * Z (8 * t + 1) + ↑1 * Z (8 * t + 2) + ↑1 * Z (8 * t + 3) + ↑1 * Z (8 * t + 4) + ↑1 * Z (8 * t + 5) + ↑1 * Z (8 * t + 6) + ↑1 * Z (8 * t + 7))
    simp only [Nat.mul_succ 8, w, c]; push_cast at k0 k1 ⊢
    --> k0 : W (8 * t) = … + 0 * (8 * ↑t + 5) * … + (0 + 1 * Z (8 * t) + 1 * Z (8 * t + 1) + 1 * Z (8 * t + 2) + 1 * Z (8 * t + 3) + 1 * Z (8 * t + 4) + 1 * Z (8 * t + 5) + 1 * Z (8 * t + 6) + 1 * Z (8 * t + 7))
    --> k1 : C (8 * t) = … + 16 * (8 * ↑t + 5) * T (L * h + 8 * g + 3 + 2 * (g - (t + 1))) + (0 + 1 * (16 * ↑t + 3) * Z (8 * t) + 2 * (16 * ↑t + 1 + 3) * Z (8 * t + 1) + 3 * (16 * ↑t + 2 + 3) * Z (8 * t + 2) + 4 * (16 * ↑t + 3 + 3) * Z (8 * t + 3) + 5 * (16 * ↑t + 4 + 3) * Z (8 * t + 4) + 6 * (16 * ↑t + 5 + 3) * Z (8 * t + 5) + 7 * (16 * ↑t + 6 + 3) * Z (8 * t + 6) + 8 * (16 * ↑t + 7 + 3) * Z (8 * t + 7))
    --> ⊢ (long)
    exact ⟨by linear_combination -k0, by linear_combination -k1 + 16 * (8 * t + 5) * k0⟩

lemma unpacked_eq {T W C : ℕ → ℝ} {j g O : ℕ} (st : ∀ f i, stored (strip j) f i = f * T i) (hg : stripHeight (strip j) = g)
    (hO : (stripTop (strip j) - j) * stripLength (strip j) = O) (s : Sums (fun k => T (O + 8 * g - k)) W C)
    (an : ∀ t ≤ g, T (O + 8 * g + 3 + 2 * (g - t)) = W (8 * t) ∧ T (O + 8 * g + 3 + 2 * (g - t) + 1) = C (8 * t))
    {k} (le : k ≤ 8 * g) : unpacked j k = C k := by
  simp only [unpacked, st, hg, hO, an ((k + 3) / 8) (by omega)]
  --> ⊢ (if k % 8 < 5 then 1 * C (8 * ((k + 3) / 8)) + (↑((8 * ((k + 3) / 8) + 1) ^ 2) - ↑((k + 1) ^ 2)) * W (8 * ((k + 3) / 8)) + ∑ x ∈ range (k % 8 - 1), ↑((x + 1) * (2 * k + 1 - x)) * T (O + 8 * g + 2 + x - k) else 1 * C (8 * ((k + 3) / 8)) + (↑((8 * ((k + 3) / 8) + 1) ^ 2) - ↑((k + 1) ^ 2)) * W (8 * ((k + 3) / 8)) + ∑ x ∈ range (8 - k % 8), ↑((x + 1) * (2 * k + 3 + x)) * T (O + 8 * g - k - x)) = C k
  split
  --> h✝ : k % 8 < 5
  --> ⊢ 1 * C (8 * ((k + 3) / 8)) + (↑((8 * ((k + 3) / 8) + 1) ^ 2) - ↑((k + 1) ^ 2)) * W (8 * ((k + 3) / 8)) + ∑ x ∈ range (k % 8 - 1), ↑((x + 1) * (2 * k + 1 - x)) * T (O + 8 * g + 2 + x - k) = C k
  · by_cases r : k % 8 = 0
    --> r : k % 8 = 0
    · rw [show 8 * ((k + 3) / 8) = k by omega]; /-> ⊢ 1 * C k + (↑((k + 1) ^ 2) - ↑((k + 1) ^ 2)) * W k + … = C k -/ simp [r]
    --> r : ¬k % 8 = 0
    rw [s.up k (k % 8 - 1) (8 * ((k + 3) / 8)) (by omega)]
    --> ⊢ … = C (8 * ((k + 3) / 8)) + ((↑(8 * ((k + 3) / 8)) + 1) ^ 2 - (↑k + 1) ^ 2) * W (8 * ((k + 3) / 8)) + ∑ l ∈ range (k % 8 - 1), ↑((l + 1) * (2 * k + 1 - l)) * T (O + 8 * g - (k - 2 - l))
    refine congrArg₂ _ (by push_cast; ring) (sum_congr rfl fun l hl => congrArg _ (congrArg T ?_))
    --> l : ℕ;  hl : l ∈ range (k % 8 - 1)  ⊢ O + 8 * g + 2 + l - k = O + 8 * g - (k - 2 - l)
    rw [mem_range] at hl; /-> hl : l < k % 8 - 1 -/ omega
  --> h✝ : ¬k % 8 < 5
  --> ⊢ 1 * C (8 * ((k + 3) / 8)) + (↑((8 * ((k + 3) / 8) + 1) ^ 2) - ↑((k + 1) ^ 2)) * W (8 * ((k + 3) / 8)) + ∑ x ∈ range (8 - k % 8), ↑((x + 1) * (2 * k + 3 + x)) * T (O + 8 * g - k - x) = C k
  · rw [s.down k (8 - k % 8), show 8 * ((k + 3) / 8) = k + (8 - k % 8) by omega]
    --> ⊢ 1 * C (k + (8 - k % 8)) + (↑((k + (8 - k % 8) + 1) ^ 2) - ↑((k + 1) ^ 2)) * W (k + (8 - k % 8)) + … = C (k + (8 - k % 8)) + ((↑k + ↑(8 - k % 8) + 1) ^ 2 - (↑k + 1) ^ 2) * W (k + (8 - k % 8)) + ∑ l ∈ range (8 - k % 8), ↑((l + 1) * (2 * k + 3 + l)) * T (O + 8 * g - (k + l))
    exact congrArg₂ _ (by push_cast; ring) (by simp only [Nat.sub_sub])

def slot (Z W C : ℕ → ℝ) (k r l : ℕ) : ℝ := if l < 7 then Z (k + l) else if l = 7 then W (k + r) else C (k + r)

lemma Sums.green {Z W C} (s : Sums Z W C) (k : ℕ) {r o : ℕ} (hr : r < 8) (ho : o < 7) :
    ∑ l ∈ range 9, green (k + 3 : ℕ) r o l * slot Z W C k r l = C (k + o + 1) := by
  simp only [sum_range_succ, sum_range_zero, Numerics.green, slot, Nat.reduceEqDiff, Nat.reduceLT, reduceIte]
  interval_cases r <;> simp only [Nat.reduceLeDiff, reduceIte, add_zero, s.w, s.c] <;> interval_cases o <;>
    simp only [Nat.reduceLT, reduceIte, add_zero, s.w, s.c] <;> push_cast <;> ring

/-- The identities that are checked exactly. -/
def GoodK (k : ℕ) : Prop := H k 0 3 ≠ 0 ∧ H k 4 3 = 0 ∧
  (∀ l < 9, (l = 3 ∨ H k 0 l = 0) ∧ (2 ≤ l ∧ l < 5 ∨ H k 1 l = 0) ∧ (1 ≤ l ∧ l < 6 ∨ H k 3 l = 0)) ∧
  ∀ t < 2, (t = k % 8 / 4 ∧ ¬(k + 1) % 8 < 2 ∨ H k 4 (2 + 2 * t) = 0) ∧
    (t = k % 8 / 4 ∧ ¬(k + 2) % 8 < 4 ∨ H k 2 (1 + 4 * t) = 0 ∧ H k 4 (1 + 4 * t) = 0) ∧
    (t = k % 8 / 4 ∧ ¬(k + 3) % 8 < 6 ∨ H k 2 (6 * t) = 0 ∧ H k 4 (6 * t) = 0)
def GoodO (j o : ℕ) : Prop := a * FM (j + 5) 0 o = b * FU j 10 * padded j o 0 1 - FM (j + 5) 1 o ∧
  FM (j + 5) 2 o = padded j o 11 2 - a * b * FU j 10 * padded j o 0 1 - a * FM (j + 5) 1 o ∧
  FM (j + 5) 3 o = padded j o 5 1 + a ^ 2 * b * dd * FM (j + 5) 1 o
def GoodJ (j : ℕ) : Prop := 0 < j ∧ j + 10 < n ∧ j + 10 ≤ stripTop (strip j) ∧ extent j ≤ m ∧
  extent j + 8 ≤ 8 * stripHeight (strip j) ∧ FA (j + 5) 0 ≠ 0 ∧
  (stripLength (strip j) = 10 * stripHeight (strip j) + 6 ∨ stripLength (strip j) = 18 * stripHeight (strip j) + 9) ∧
  (∀ o < 11, strip (j + o) = strip j ∧ extent (j + 10) ≤ extent (j + o) ∧ extent (j + o) ≤ extent j) ∧ ∀ o < 7, GoodO j o

/-- What the line `j + o + 2`, whose slots are `x`, adds to a step. -/
def part (j k o : ℕ) (x : ℕ → ℝ) : ℝ :=
  P * (FM (j + 5) 1 o * (H k 3 1 * x 1 + H k 3 2 * x 2 + H k 3 3 * x 3 + H k 3 4 * x 4 + H k 3 5 * x 5) + padded j o 5 1 * H k 0 3 * x 3)
  + FM (j + 5) 1 o * (HM k 0 * x 2 + HM k 1 * x 3 + HM k 2 * x 4) + FU j 10 * padded j o 0 1 * (HM k 3 * x 2 + HM k 4 * x 3 + HM k 5 * x 4)
  + padded j o 11 2 * (H k 4 2 * x 2 + H k 4 4 * x 4) + FC (j + 5) k 0 o * x 0 + FC (j + 5) k 1 o * x 1
  + FC (j + 5) k 5 o * x 5 + FC (j + 5) k 6 o * x 6 + FC (j + 5) k 7 o * x 7 + FC (j + 5) k 8 o * x 8

def across (G : ℕ → ℕ → ℝ) (h w k j : ℕ) : ℝ := ∑ o ∈ range w, G k o * coef j (k + o - h)

lemma part_eq {k i : ℕ} {Z W C} (gk : GoodK (k + 3)) (s : Sums Z W C) (hC : ∀ l ≤ k + 7, C l = (-1) ^ l * coef i l) :
    H (k + 3) 0 3 * slot Z W C k (7 - (k + 3 + 4) % 8) 3 = (-1) ^ k / common (k + 3) * a * across G1 1 3 (k + 4) i ∧
    ∀ j o, GoodO j o → part j (k + 3) o (slot Z W C k (7 - (k + 3 + 4) % 8)) = (-1) ^ k / common (k + 3) * a *
      (FM (j + 5) 1 o * across GK 2 5 (k + 4) i + FM (j + 5) 2 o * across G0 0 1 (k + 4) i + FM (j + 5) 0 o * across G2 2 5 (k + 4) i
        + P * (FM (j + 5) 3 o * across G1 1 3 (k + 4) i + FM (j + 5) 1 o * across G3 3 7 (k + 4) i)) := by
  have V : ∀ q, ∑ l ∈ range 9, H (k + 3) q l * slot Z W C k (if q = 2 ∨ q = 4 then 7 - (k + 3 + 4) % 8 else 0) l =
      (-1) ^ k / common (k + 3) * ∑ o ∈ range 7, (-1) ^ (o + 1) * signed (k + 3) q o * coef i (k + o + 1) := fun q => by
    --> q : ℕ
    --> ⊢ ∑ l ∈ range 9, H (k + 3) q l * slot Z W C k (if q = 2 ∨ q = 4 then 7 - (k + 3 + 4) % 8 else 0) l = (-1) ^ k / common (k + 3) * ∑ o ∈ range 7, (-1) ^ (o + 1) * signed (k + 3) q o * coef i (k + o + 1)
    simp only [H, sum_div, sum_mul]; rw [sum_comm, mul_sum]
    --> ⊢ ∑ y ∈ range 7, ∑ x ∈ range 9, signed (k + 3) q y * green (↑(k + 3)) … y x / common (k + 3) * slot Z W C k (if q = 2 ∨ q = 4 then 7 - (k + 3 + 4) % 8 else 0) x = ∑ i_1 ∈ range 7, (-1) ^ k / common (k + 3) * ((-1) ^ (i_1 + 1) * signed (k + 3) q i_1 * coef i (k + i_1 + 1))
    refine sum_congr rfl fun o ho => ?_
    --> o : ℕ;  ho : o ∈ range 7
    --> ⊢ ∑ x ∈ range 9, signed (k + 3) q o * green (↑(k + 3)) … o x / common (k + 3) * … = (-1) ^ k / common (k + 3) * ((-1) ^ (o + 1) * signed (k + 3) q o * coef i (k + o + 1))
    simp only [mul_div_right_comm, mul_assoc, ← mul_sum]
    --> ⊢ signed (k + 3) q o / common (k + 3) * ∑ i ∈ range 9, green (↑(k + 3)) … o i * slot Z W C k … i = (-1) ^ k / common (k + 3) * ((-1) ^ (o + 1) * (signed (k + 3) q o * coef i (k + o + 1)))
    rw [mem_range] at ho
    --> ho : o < 7
    rw [s.green k (by split <;> omega) ho, hC _ (by omega)]; /-> ⊢ signed (k + 3) q o / common (k + 3) * ((-1) ^ (k + o + 1) * coef i (k + o + 1)) = … -/ ring
  obtain ⟨-, z4, z, -⟩ := gk
  --> z4 : H (k + 3) 4 3 = 0
  --> z : ∀ l < 9, (l = 3 ∨ H (k + 3) 0 l = 0) ∧ (2 ≤ l ∧ l < 5 ∨ H (k + 3) 1 l = 0) ∧ (1 ≤ l ∧ l < 6 ∨ H (k + 3) 3 l = 0)
  have z0 : ∀ l, l < 9 ∧ l ≠ 3 → H (k + 3) 0 l = 0 := fun l e => (z l e.1).1.resolve_left e.2
  have z1 : ∀ l, l < 9 ∧ ¬(2 ≤ l ∧ l < 5) → H (k + 3) 1 l = 0 := fun l e => (z l e.1).2.1.resolve_left e.2
  have z3 : ∀ l, l < 9 ∧ ¬(1 ≤ l ∧ l < 6) → H (k + 3) 3 l = 0 := fun l e => (z l e.1).2.2.resolve_left e.2
  generalize 7 - (k + 3 + 4) % 8 = r at V ⊢
  --> r : ℕ
  --> V : ∀ (q : ℕ), ∑ l ∈ range 9, H (k + 3) q l * slot Z W C k (if q = 2 ∨ q = 4 then r else 0) l = …
  --> ⊢ H (k + 3) 0 3 * slot Z W C k r 3 = … ∧ ∀ (j o : ℕ), GoodO j o → part j (k + 3) o (slot Z W C k r) = …
  generalize (-1) ^ k / common (k + 3) = σ at V ⊢
  --> σ : ℝ;  V : ∀ (q : ℕ), … = σ * …
  --> ⊢ H (k + 3) 0 3 * slot Z W C k r 3 = σ * a * across G1 1 3 (k + 4) i ∧ ∀ (j o : ℕ), GoodO j o → part j (k + 3) o (slot Z W C k r) = σ * Numerics.a * …
  have v0 := V 0; have v1 := V 1; have v2 := V 2; have v3 := V 3; have v4 := V 4
  --> v0 : ∑ l ∈ range 9, H (k + 3) 0 l * slot Z W C k (if 0 = 2 ∨ 0 = 4 then r else 0) l = σ * ∑ o ∈ range 7, (-1) ^ (o + 1) * signed (k + 3) 0 o * coef i (k + o + 1)
  --> v1 : ∑ l ∈ range 9, H (k + 3) 1 l * slot Z W C k (if 1 = 2 ∨ 1 = 4 then r else 0) l = σ * ∑ o ∈ range 7, (-1) ^ (o + 1) * signed (k + 3) 1 o * coef i (k + o + 1)
  --> v2 : ∑ l ∈ range 9, H (k + 3) 2 l * slot Z W C k (if 2 = 2 ∨ 2 = 4 then r else 0) l = σ * ∑ o ∈ range 7, (-1) ^ (o + 1) * signed (k + 3) 2 o * coef i (k + o + 1)
  --> v3 : ∑ l ∈ range 9, H (k + 3) 3 l * slot Z W C k (if 3 = 2 ∨ 3 = 4 then r else 0) l = σ * ∑ o ∈ range 7, (-1) ^ (o + 1) * signed (k + 3) 3 o * coef i (k + o + 1)
  --> v4 : ∑ l ∈ range 9, H (k + 3) 4 l * slot Z W C k (if 4 = 2 ∨ 4 = 4 then r else 0) l = σ * ∑ o ∈ range 7, (-1) ^ (o + 1) * signed (k + 3) 4 o * coef i (k + o + 1)
  simp (disch := decide) only [sum_range_succ, sum_range_zero, z0, z1, z3, z4] at v0 v1 v2 v3 v4
  simp +decide only [part, HM, FC, z4, across, sum_range_succ, sum_range_zero, signed, slot, reduceIte, Nat.reduceSub, Nat.reduceAdd,
    Nat.add_assoc, Nat.reduceSubDiff, Nat.sub_zero] at v0 v1 v2 v3 v4 ⊢
  refine ⟨by linear_combination v0, fun j o ⟨e0, e2, e3⟩ => ?_⟩
  --> j o : ℕ;  x✝ : GoodO j o;  e0 : a * FM (j + 5) 0 o = b * FU j 10 * padded j o 0 1 - FM (j + 5) 1 o
  --> e2 : FM (j + 5) 2 o = padded j o 11 2 - a * b * FU j 10 * padded j o 0 1 - a * FM (j + 5) 1 o
  --> e3 : FM (j + 5) 3 o = padded j o 5 1 + a ^ 2 * b * dd * FM (j + 5) 1 o  ⊢ (long)
  have e1 : FM (j + 5) 1 o = b * FU j 10 * padded j o 0 1 - a * FM (j + 5) 0 o := by linarith
  linear_combination (norm := (rw [e2, e3, e1]; ring)) P * (FM (j + 5) 1 o * v3 + padded j o 5 1 * v0) + FM (j + 5) 1 o * v2
    + FU j 10 * padded j o 0 1 * v1 + FM (j + 5) 2 o * v4

lemma stepAt_eq {tm : ℝ → ℕ → ℝ} {g h j k : ℕ} {x : ℕ → ℕ → ℝ} (gk : GoodK k) (k3 : 3 ≤ k) (kg : k + 8 ≤ 8 * g) (hg : 10 * g + 6 ≤ h)
    (key : ∀ o l v y, o ≤ 10 ∧ (l < 7 ∧ y + 4 = o * h + l ∨ 7 ≤ l ∧ l < 9 ∧ y + l + 2 * g + k = o * h + 2 * ((k + 4) / 8) + 3) → tm v y = v * x o l)
    (kept : h = 18 * g + 9 → ∀ l < 5, tm 1 (8 * g + l) = ∑ o ∈ range 7, FM (j + 5) 1 o * x (o + 2) (l + 1)) :
    stepAt tm g h j k = (H k 0 3 * FA (j + 5) 0 * correction j k - odd (k + 1) * (∑ o ∈ range 10, FA (j + 5) (o + 1) * (H k 0 3 * x (o + 1) 3)
      + extra (j + 5) * ∑ o ∈ range 7, part j k o (x (o + 2)))) / (H k 0 3 * FA (j + 5) 0 * odd (k + 1)) := by
  have seven : ∀ l f y' y, y' = y → (l < 7 ∧ y + 4 = 2 * h + l ∨ 7 ≤ l ∧ l < 9 ∧ y + l + 2 * g + k = 2 * h + 2 * ((k + 4) / 8) + 3) →
      sevenAt tm h f y' y = ∑ o ∈ range 7, f o * x (o + 2) l := fun l f y' y _ _ => by
    --> l : ℕ;  f : ℕ → ℝ;  y' y : ℕ;  x✝¹ : y' = y
    --> x✝ : l < 7 ∧ y + 4 = 2 * h + l ∨ 7 ≤ l ∧ l < 9 ∧ y + l + 2 * g + k = 2 * h + 2 * ((k + 4) / 8) + 3
    --> ⊢ sevenAt tm h f y' y = ∑ o ∈ range 7, f o * x (o + 2) l
    simp only [sevenAt, pairAt, sum_range_succ, sum_range_zero]
    --> ⊢ tm (f 0) y' + tm (f 1) (y' + h) + (tm (f 2) (y + 2 * h) + tm (f 3) (y + 2 * h + h)) + (tm (f 4) (y + 4 * h) + tm (f 5) (y + 4 * h + h)) + tm (f 6) (y + 6 * h) = 0 + f 0 * x (0 + 2) l + f 1 * x (1 + 2) l + f 2 * x (2 + 2) l + f 3 * x (3 + 2) l + f 4 * x (4 + 2) l + f 5 * x (5 + 2) l + f 6 * x (6 + 2) l
    rw [key 2 l, key 3 l, key 4 l, key 5 l, key 6 l, key 7 l, key 8 l]; ring_nf; /-> ⊢ 8 ≤ 10 ∧ (l < 7 ∧ y + 6 * h + 4 = 8 * h + l ∨ 7 ≤ l ∧ l < 9 ∧ y + 6 * h + l + 2 * g + k = 8 * h + 2 * ((k + 4) / 8) + 3) -/ all_goals omega
  have five : ∀ q l f o y, q ≤ 6 ∧ l < 7 ∧ y + 4 = q * h + l → fiveAt tm h f o y = ∑ i ∈ range 5, f (o + i) * x (q + i) l := fun q l f o y _ => by
    --> q l : ℕ;  f : ℕ → ℝ;  o y : ℕ;  x✝ : q ≤ 6 ∧ l < 7 ∧ y + 4 = q * h + l
    --> ⊢ fiveAt tm h f o y = ∑ i ∈ range 5, f (o + i) * x (q + i) l
    simp only [fiveAt, pairAt, sum_range_succ, sum_range_zero, add_zero]
    --> ⊢ tm (f o) y + tm (f (o + 1)) (y + h) + (tm (f (o + 2)) (y + 2 * h) + tm (f (o + 3)) (y + 2 * h + h)) + tm (f (o + 4)) (y + 4 * h) = 0 + f o * x q l + f (o + 1) * x (q + 1) l + f (o + 2) * x (q + 2) l + f (o + 3) * x (q + 3) l + f (o + 4) * x (q + 4) l
    rw [key q l, key (q + 1) l, key (q + 2) l, key (q + 3) l, key (q + 4) l]; ring; /-> ⊢ q + 4 ≤ 10 ∧ (l < 7 ∧ y + 4 * h + 4 = (q + 4) * h + l ∨ 7 ≤ l ∧ l < 9 ∧ y + 4 * h + l + 2 * g + k = (q + 4) * h + 2 * ((k + 4) / 8) + 3) -/ all_goals ((try rw [add_mul]); omega)
  have hz : ∀ l < 5, zAt tm g h j k l = ∑ o ∈ range 7, FM (j + 5) 1 o * x (o + 2) (l + 1) := fun l lt => by
    --> l : ℕ;  lt : l < 5  ⊢ zAt tm g h j k l = ∑ o ∈ range 7, FM (j + 5) 1 o * x (o + 2) (l + 1)
    rw [zAt]; split
    --> h✝ : h = 18 * g + 9  ⊢ tm 1 (8 * g + l) = ∑ o ∈ range 7, FM (j + 5) 1 o * x (o + 2) (l + 1)
    · exact kept ‹_› l lt
    --> h✝ : ¬h = 18 * g + 9
    --> ⊢ zzAt tm h (j + 5) (l + if k + l = 1 then 2 * h - 2 * g - 7 else 2 * h - 3) = …
    · rw [if_neg (by omega)]; /-> ⊢ zzAt tm h (j + 5) (l + (2 * h - 3)) = ∑ o ∈ range 7, FM (j + 5) 1 o * x (o + 2) (l + 1) -/ exact seven _ _ _ _ rfl (by omega)
  have hw : ∀ o, ∀ l < 5, wAt tm g h j k o l = ∑ i ∈ range 5, FU j (o + i) * x (3 + i) (l + 1) := fun o l lt => by
    --> o l : ℕ;  lt : l < 5  ⊢ wAt tm g h j k o l = ∑ i ∈ range 5, FU j (o + i) * x (3 + i) (l + 1)
    rw [wAt, if_neg (by omega)]; /-> ⊢ fiveAt tm h (FU j) o (l + (3 * h - 3)) = ∑ i ∈ range 5, FU j (o + i) * x (3 + i) (l + 1) -/ exact five _ _ _ _ _ (by omega)
  let c l := ∑ o ∈ range 7, FC (j + 5) k l o * x (o + 2) l
  let u l := H k 4 l * (FU j 11 * x 4 l + FU j 12 * x 5 l + FU j 13 * x 6 l)
  have c0 : ∀ l, H k 2 l = 0 ∧ H k 4 l = 0 → c l = 0 := fun l e => by simp [c, FC, e]
  have t2 : k % 8 / 4 < 2 := by omega
  have pick : ∀ (p : Prop) [Decidable p] (f : ℕ → ℝ) (r : ℝ), (∀ t < 2, t = k % 8 / 4 ∧ ¬p ∨ f t = 0) →
      (if p then r else r + f (k % 8 / 4)) = r + f 0 + f 1 := fun p _ f r e => by
    --> p : Prop;  x✝ : Decidable p;  f : ℕ → ℝ;  r : ℝ;  e : ∀ t < 2, t = k % 8 / 4 ∧ ¬p ∨ f t = 0
    --> ⊢ (if p then r else r + f (k % 8 / 4)) = r + f 0 + f 1
    have e0 := e 0 (by omega); have e1 := e 1 (by omega)
    --> e0 : 0 = k % 8 / 4 ∧ ¬p ∨ f 0 = 0;  e1 : 1 = k % 8 / 4 ∧ ¬p ∨ f 1 = 0
    clear * - e0 e1 t2; grind
  have z := gk.2.2.2
  --> z : ∀ t < 2, (t = k % 8 / 4 ∧ ¬(k + 1) % 8 < 2 ∨ H k 4 (2 + 2 * t) = 0) ∧ (t = k % 8 / 4 ∧ ¬(k + 2) % 8 < 4 ∨ H k 2 (1 + 4 * t) = 0 ∧ H k 4 (1 + 4 * t) = 0) ∧ (t = k % 8 / 4 ∧ ¬(k + 3) % 8 < 6 ∨ H k 2 (6 * t) = 0 ∧ H k 4 (6 * t) = 0)
  have r1 : rest1 tm g h j k (4 * h - 2 + 2 * (k % 8 / 4)) = rest0 tm g h j k + u 2 + u 4 := by
    refine Eq.trans ?_ (pick ((k + 1) % 8 < 2) (fun t => u (2 + 2 * t)) _ fun t lt => (z t lt).1.imp_right fun e => by simp [u, e])
    --> ⊢ … = if (k + 1) % 8 < 2 then rest0 tm g h j k else rest0 tm g h j k + u (2 + 2 * (k % 8 / 4))
    have : HM k 6 = H k 4 (2 + 2 * (k % 8 / 4)) := by
      have e0 := (z 0 (by omega)).1; have e1 := (z 1 (by omega)).1
      --> e0 : 0 = k % 8 / 4 ∧ ¬(k + 1) % 8 < 2 ∨ H k 4 (2 + 2 * 0) = 0
      --> e1 : 1 = k % 8 / 4 ∧ ¬(k + 1) % 8 < 2 ∨ H k 4 (2 + 2 * 1) = 0
      clear * - e0 e1 t2; unfold HM; /-> ⊢ (if 6 < 3 then H k 2 (6 + 2) - a * H k 4 (6 + 2) else if 6 < 6 then H k 1 (6 - 1) - a * b * H k 4 (6 - 1) else H k 4 2 + H k 4 4) = H k 4 (2 + 2 * (k % 8 / 4)) -/ grind
    rw [rest1, more, pairAt, this, key 4 (2 + 2 * (k % 8 / 4)), key 5 (2 + 2 * (k % 8 / 4)), key 6 (2 + 2 * (k % 8 / 4))] <;> omega
  have r2 : rest2 tm g h j k (k % 8 / 4) = rest0 tm g h j k + u 2 + u 4 + c 1 + c 5 := by
    rw [rest2, r1, colAt, seven (1 + 4 * (k % 8 / 4)) _ _ _ (by omega) (by omega)]
    --> ⊢ (if (k + 2) % 8 < 4 then rest0 tm g h j k + u 2 + u 4 else rest0 tm g h j k + u 2 + u 4 + ∑ o ∈ range 7, FC (j + 5) k (1 + 4 * (k % 8 / 4)) o * x (o + 2) (1 + 4 * (k % 8 / 4))) = …
    exact pick _ (fun t => c (1 + 4 * t)) _ fun t lt => (z t lt).2.1.imp_right (c0 _)
  have r3 : rest3 tm g h j k (k % 8 / 4) = rest0 tm g h j k + u 2 + u 4 + c 1 + c 5 + c 0 + c 6 := by
    rw [rest3, r2, colAt, seven (6 * (k % 8 / 4)) _ _ _ (by omega) (by omega)]
    --> ⊢ (if (k + 3) % 8 < 6 then … else rest0 tm g h j k + u 2 + u 4 + c 1 + c 5 + ∑ o ∈ range 7, FC (j + 5) k (6 * (k % 8 / 4)) o * x (o + 2) (6 * (k % 8 / 4))) = rest0 tm g h j k + u 2 + u 4 + c 1 + c 5 + c 0 + c 6
    exact pick _ (fun t => c (6 * t)) _ fun t lt => (z t lt).2.2.imp_right (c0 _)
  rw [stepAt, r3, rest0, colAt, colAt, seven 7 _ _ _ (by omega) (by omega), seven 8 _ _ _ (by omega) (by omega),
    five 1 3 _ _ _ (by omega), five 6 3 _ _ _ (by omega)]
  simp (disch := decide) only [hz, hw, step, Pcut, add_sub_cancel_right]
  refine congrArg (· / _) ?_
  simp +decide only [two, more, c, u, part, padded, sum_range_succ, sum_range_zero, reduceIte, Nat.reduceAdd, Nat.reduceSub]
  ring

lemma entry_eq (j k : ℕ) : entry (j + 5) k = ∑ o ∈ range 11, FA (j + 5) o * across G1 1 3 k (j + o) + extra (j + 5) * ∑ o ∈ range 7,
    (FM (j + 5) 1 o * across GK 2 5 k (j + (o + 2)) + FM (j + 5) 2 o * across G0 0 1 k (j + (o + 2)) + FM (j + 5) 0 o * across G2 2 5 k (j + (o + 2))
      + P * (FM (j + 5) 3 o * across G1 1 3 k (j + (o + 2)) + FM (j + 5) 1 o * across G3 3 7 k (j + (o + 2)))) := by
  have swap : ∀ (F : ℕ → ℝ) (i : ℕ → ℕ) G h w w', ∑ o ∈ range w', F o * across G h w k (i o) =
      ∑ l ∈ range w, G k l * ∑ o ∈ range w', F o * coef (i o) (k + l - h) := fun F i G h w w' => by
    --> F : ℕ → ℝ;  i : ℕ → ℕ;  G : ℕ → ℕ → ℝ;  h w w' : ℕ
    --> ⊢ ∑ o ∈ range w', F o * across G h w k (i o) = ∑ l ∈ range w, G k l * ∑ o ∈ range w', F o * coef (i o) (k + l - h)
    simp only [across, mul_sum]; rw [sum_comm]; /-> ⊢ ∑ y ∈ range w, ∑ x ∈ range w', F x * (G k y * coef (i x) (k + y - h)) = ∑ x ∈ range w, ∑ i_1 ∈ range w', G k x * (F i_1 * coef (i i_1) (k + x - h)) -/ simp only [mul_left_comm]
  simp only [entry, sum_add_distrib, ← mul_sum, swap, show ∀ o, j + 5 + o - 5 = j + o by omega, show ∀ o, j + 5 + o - 3 = j + (o + 2) by omega]

lemma entry_outside {j k : ℕ} (gj : GoodJ j) (le : extent j + 3 ≤ k) : entry (j + 5) k = 0 := by
  have : ∀ G h w o, h ≤ 3 → o < 11 → across G h w k (j + o) = 0 := fun G h w o _ lt => sum_eq_zero fun l _ => by
    --> G : ℕ → ℕ → ℝ;  h w o : ℕ;  x✝¹ : h ≤ 3;  lt : o < 11;  l : ℕ;  x✝ : l ∈ range w
    --> ⊢ G k l * coef (j + o) (k + l - h) = 0
    have := (gj.2.2.2.2.2.2.2.1 o lt).2.2
    --> this : extent (j + o) ≤ extent j
    rw [coef, raw, if_pos (show extent (j + o) ≤ k + l - h by omega)]; /-> ⊢ (G k l * if j + o < n ∧ k + l - h < m then 0 else 0) = 0 -/ simp
  simp (disch := decide) only [entry_eq, sum_range_succ, sum_range_zero, this]; simp

theorem entry_inside {j k : ℕ} (a0 : 0 < a) (gj : GoodJ j) (gk : GoodK (k + 3)) (lt : k + 7 < extent (j + 10)) :
    (-1) ^ k * entry (j + 5) (k + 4) = FA (j + 5) 0 * (gain (k + 3) * correction j (k + 3)) := by
  obtain ⟨j0, jn, jt, jm, jg, lead, hh, same, go⟩ := gj
  --> j0 : 0 < j;  jn : j + 10 < n;  jt : j + 10 ≤ stripTop (strip j);  jm : extent j ≤ m
  --> jg : extent j + 8 ≤ 8 * stripHeight (strip j);  lead : FA (j + 5) 0 ≠ 0
  --> hh : stripLength (strip j) = 10 * stripHeight (strip j) + 6 ∨ stripLength (strip j) = 18 * stripHeight (strip j) + 9
  --> same : ∀ o < 11, strip (j + o) = strip j ∧ extent (j + 10) ≤ extent (j + o) ∧ extent (j + o) ≤ extent j
  --> go : ∀ o < 7, GoodO j o
  obtain ⟨T, st, v⟩ := stored_valid (strip j)
  --> T : ℕ → ℝ;  st : ∀ (f : ℝ) (i : ℕ), stored (strip j) f i = f * T i
  --> v : Valid T (stripHeight (strip j)) (stripLength (strip j)) (stripTop (strip j))
  generalize eg : stripHeight (strip j) = g at v jg hh
  --> g : ℕ;  eg : stripHeight (strip j) = g;  v : Valid T g (stripLength (strip j)) (stripTop (strip j))
  --> jg : extent j + 8 ≤ 8 * g
  --> hh : stripLength (strip j) = 10 * g + 6 ∨ stripLength (strip j) = 18 * g + 9
  generalize eh : stripLength (strip j) = h at v hh
  --> h : ℕ;  eh : stripLength (strip j) = h;  v : Valid T g h (stripTop (strip j))
  --> hh : h = 10 * g + 6 ∨ h = 18 * g + 9
  obtain ⟨L, eL⟩ := Nat.exists_eq_add_of_le jt
  --> L : ℕ;  eL : stripTop (strip j) = j + 10 + L
  have kj := (same 10 (by omega)).2.2
  --> kj : extent (j + 10) ≤ extent j
  choose W C s an using fun o => v.sums (by omega) (L + (10 - o))
  --> W C : ℕ → ℕ → ℝ;  s : ∀ (o : ℕ), Sums (fun k => T ((L + (10 - o)) * h + 8 * g - k)) (W o) (C o)
  --> an : ∀ (o t : ℕ), t ≤ g → T ((L + (10 - o)) * h + 8 * g + 3 + 2 * (g - t)) = W o (8 * t) ∧ T ((L + (10 - o)) * h + 8 * g + 3 + 2 * (g - t) + 1) = C o (8 * t)
  have line := fun o (ho : o < 11) => part_eq (i := j + o) gk (s o) fun l le => by
    --> o : ℕ;  ho : o < 11;  l : ℕ;  le : l ≤ k + 7  ⊢ C o l = (-1) ^ l * coef (j + o) l
    obtain ⟨e, _, _⟩ := same o ho
    --> e : strip (j + o) = strip j;  left✝ : extent (j + 10) ≤ extent (j + o)
    --> right✝ : extent (j + o) ≤ extent j
    rw [coef, if_pos (by omega), raw, if_neg (by omega), if_neg (by omega),
      unpacked_eq (e ▸ st) (e ▸ eg) (by rw [e, eh, eL]; congr 1; omega) (s o) (an o) (by omega)]
    --> ⊢ C o l = (-1) ^ l * if l % 2 = 0 then C o l else -C o l
    split
    --> h✝ : l % 2 = 0  ⊢ C o l = (-1) ^ l * C o l
    · rw [(Nat.even_iff.2 ‹_›).neg_one_pow, one_mul]
    --> h✝ : ¬l % 2 = 0  ⊢ C o l = (-1) ^ l * -C o l
    · rw [(Nat.odd_iff.2 (by omega)).neg_one_pow]; /-> ⊢ C o l = -1 * -C o l -/ ring
  obtain ⟨x, hx⟩ : ∃ x : ℕ → ℕ → ℝ, ∀ o, slot (fun k => T ((L + (10 - o)) * h + 8 * g - k)) (W o) (C o) k (7 - (k + 3 + 4) % 8) = x o :=
    ⟨_, fun _ => rfl⟩
  simp only [hx] at line
  have look : ∀ o l i, o ≤ 10 ∧ (l < 7 ∧ i + o * h + k + l = L * h + 10 * h + 8 * g ∨
      7 ≤ l ∧ l < 9 ∧ i + o * h + 2 * ((k + 7) / 8) + 4 = L * h + 10 * h + 10 * g + l) → T i = x o l := fun o l i e => by
    --> o l i : ℕ
    --> e : o ≤ 10 ∧ (l < 7 ∧ i + o * h + k + l = L * h + 10 * h + 8 * g ∨ 7 ≤ l ∧ l < 9 ∧ i + o * h + 2 * ((k + 7) / 8) + 4 = L * h + 10 * h + 10 * g + l)
    --> ⊢ T i = x o l
    have : (L + (10 - o)) * h + o * h = L * h + 10 * h := by rw [← add_mul, ← add_mul]; congr 1; /-> ⊢ L + (10 - o) + o = L + 10 -/ omega
    obtain ⟨w, c⟩ := an o ((k + 7) / 8) (by omega)
    --> w : T ((L + (10 - o)) * h + 8 * g + 3 + 2 * (g - (k + 7) / 8)) = W o (8 * ((k + 7) / 8))
    --> c : T ((L + (10 - o)) * h + 8 * g + 3 + 2 * (g - (k + 7) / 8) + 1) = C o (8 * ((k + 7) / 8))
    rw [← hx, slot, show k + (7 - (k + 3 + 4) % 8) = 8 * ((k + 7) / 8) by omega, ← w, ← c]
    --> ⊢ T i = if l < 7 then T ((L + (10 - o)) * h + 8 * g - (k + l)) else if l = 7 then T ((L + (10 - o)) * h + 8 * g + 3 + 2 * (g - (k + 7) / 8)) else T ((L + (10 - o)) * h + 8 * g + 3 + 2 * (g - (k + 7) / 8) + 1)
    split_ifs <;> exact congrArg T (by omega)
  clear hx an s same st
  obtain ⟨p, hp⟩ : ∃ p, p + (k + 3) = 8 * g := ⟨8 * g - (k + 3), by omega⟩
  obtain ⟨S, e⟩ := v.at (L + 10) p
  --> S : ℕ → ℝ
  --> e : T ((L + 10) * h + p) = lineAt (fun v x => v * T ((L + 10) * h + p - 1 - x)) g h (stripTop (strip j) - (L + 10)) (8 * g - p) S ((L + 10) * h + p) p
  rw [add_mul, show stripTop (strip j) - (L + 10) = j by omega, show 8 * g - p = k + 3 by omega, lineAt, if_neg (by omega), if_neg (by omega),
    if_neg (by omega), if_neg (by omega), if_neg (by omega), look 0 3 (L * h + 10 * h + p) (by omega),
    stepAt_eq (x := x) gk (by omega) (by omega) (by omega) (fun o l v y e => congrArg _ (look o l _ (by
      --> e✝ : x 0 3 = stepAt (fun v x => v * T (L * h + 10 * h + p - 1 - x)) g h j (k + 3);  o l : ℕ;  v : ℝ
      --> y : ℕ
      --> e : o ≤ 10 ∧ (l < 7 ∧ y + 4 = o * h + l ∨ 7 ≤ l ∧ l < 9 ∧ y + l + 2 * g + (k + 3) = o * h + 2 * ((k + 3 + 4) / 8) + 3)
      --> ⊢ o ≤ 10 ∧ (l < 7 ∧ L * h + 10 * h + p - 1 - y + o * h + k + l = L * h + 10 * h + 8 * g ∨ 7 ≤ l ∧ l < 9 ∧ L * h + 10 * h + p - 1 - y + o * h + 2 * ((k + 7) / 8) + 4 = L * h + 10 * h + 10 * g + l)
      have := Nat.mul_le_mul_right h e.1; omega))) (fun _ l _ => by
      --> e : x 0 3 = stepAt (fun v x => v * T (L * h + 10 * h + p - 1 - x)) g h j (k + 3)
      --> x✝¹ : h = 18 * g + 9;  l : ℕ;  x✝ : l < 5
      --> ⊢ 1 * T (L * h + 10 * h + p - 1 - (8 * g + l)) = ∑ o ∈ range 7, FM (j + 5) 1 o * x (o + 2) (l + 1)
      obtain ⟨S, e⟩ := v.at (L + 9) (10 * g + 8 + p - l)
      --> e : T ((L + 9) * h + (10 * g + 8 + p - l)) = lineAt (fun v x => v * T ((L + 9) * h + (10 * g + 8 + p - l) - 1 - x)) g h (stripTop (strip j) - (L + 9)) (8 * g - (10 * g + 8 + p - l)) S ((L + 9) * h + (10 * g + 8 + p - l)) (10 * g + 8 + p - l)
      rw [one_mul, show L * h + 10 * h + p - 1 - (8 * g + l) = (L + 9) * h + (10 * g + 8 + p - l) by rw [add_mul]; omega, e, add_mul, lineAt,
        if_pos (by omega), if_neg (by omega), if_neg (by omega), show stripTop (strip j) - (L + 9) + 4 = j + 5 by omega]
      --> ⊢ zzAt (fun v x => v * T (L * h + 9 * h + (10 * g + 8 + p - l) - 1 - x)) h (j + 5) (h + (10 * g + 5)) = …
      simp only [zzAt, sevenAt, pairAt, sum_range_succ, sum_range_zero]
      rw [look 2 (l + 1), look 3 (l + 1), look 4 (l + 1), look 5 (l + 1), look 6 (l + 1), look 7 (l + 1), look 8 (l + 1)]
      ring_nf; all_goals omega)] at e
  --> e : x 0 3 = (H (k + 3) 0 3 * FA (j + 5) 0 * correction j (k + 3) - odd (k + 3 + 1) * (∑ o ∈ range 10, FA (j + 5) (o + 1) * (H (k + 3) 0 3 * x (o + 1) 3) + extra (j + 5) * ∑ o ∈ range 7, part j (k + 3) o (x (o + 2)))) / (H (k + 3) 0 3 * FA (j + 5) 0 * odd (k + 3 + 1))
  have o0 : odd (k + 3 + 1) ≠ 0 := by unfold odd; /-> ⊢ ↑(2 * (k + 3 + 1) + 1) ≠ 0 -/ positivity
  have c0 : common (k + 3) ≠ 0 := by unfold common odd; /-> ⊢ (if k + 3 < 2 then 1 else ↑(2 * (k + 3 - 1) + 1) * ↑(2 * (k + 3 + 4) + 1)) ≠ 0 -/ positivity
  rw [eq_div_iff (mul_ne_zero (mul_ne_zero gk.1 lead) o0)] at e
  --> e : x 0 3 * … = H (k + 3) 0 3 * FA (j + 5) 0 * correction j (k + 3) - odd (k + 3 + 1) * (∑ o ∈ range 10, FA (j + 5) (o + 1) * (H (k + 3) 0 3 * x (o + 1) 3) + extra (j + 5) * ∑ o ∈ range 7, part j (k + 3) o (x (o + 2)))
  have : (-1) ^ k / common (k + 3) * a * entry (j + 5) (k + 4) = ∑ o ∈ range 11, FA (j + 5) o * (H (k + 3) 0 3 * x o 3)
      + extra (j + 5) * ∑ o ∈ range 7, part j (k + 3) o (x (o + 2)) := by
    rw [entry_eq, mul_add, mul_left_comm _ (extra _), mul_sum, mul_sum]
    refine congrArg₂ _ (sum_congr rfl fun o ho => ?_) (congrArg _ (sum_congr rfl fun o ho => ?_)) <;> rw [mem_range] at ho
    --> o : ℕ;  ho : o < 11
    --> ⊢ (-1) ^ k / common (k + 3) * a * (FA (j + 5) o * across G1 1 3 (k + 4) (j + o)) = …
    · rw [(line o ho).1]; /-> ⊢ … = FA (j + 5) o * ((-1) ^ k / common (k + 3) * a * across G1 1 3 (k + 4) (j + o)) -/ ring
    --> o : ℕ;  ho : o < 7
    --> ⊢ (-1) ^ k / common (k + 3) * a * (FM (j + 5) 1 o * across GK 2 5 (k + 4) (j + (o + 2)) + FM (j + 5) 2 o * across G0 0 1 (k + 4) (j + (o + 2)) + FM (j + 5) 0 o * across G2 2 5 (k + 4) (j + (o + 2)) + P * (FM (j + 5) 3 o * across G1 1 3 (k + 4) (j + (o + 2)) + FM (j + 5) 1 o * across G3 3 7 (k + 4) (j + (o + 2)))) = part j (k + 3) o (x (o + 2))
    · rw [(line (o + 2) (by omega)).2 j o (go o ho)]
  rw [sum_range_succ' _ 10] at this
  --> this : … = ∑ k_1 ∈ range 10, FA (j + 5) (k_1 + 1) * (H (k + 3) 0 3 * x (k_1 + 1) 3) + FA (j + 5) 0 * (H (k + 3) 0 3 * x 0 3) + …
  have f : odd (k + 3 + 1) * ((-1) ^ k / common (k + 3) * a * entry (j + 5) (k + 4)) = H (k + 3) 0 3 * FA (j + 5) 0 * correction j (k + 3) := by
    rw [this]; /-> ⊢ odd (k + 3 + 1) * (∑ k_1 ∈ range 10, FA (j + 5) (k_1 + 1) * (H (k + 3) 0 3 * x (k_1 + 1) 3) + FA (j + 5) 0 * (H (k + 3) 0 3 * x 0 3) + extra (j + 5) * ∑ o ∈ range 7, part j (k + 3) o (x (o + 2))) = … -/ linear_combination e
  rw [gain]; field_simp at f ⊢; /-> f : odd (k + 3 + 1) * (-1) ^ k * a * entry (j + 5) (k + 4) = common (k + 3) * H (k + 3) 0 3 * FA (j + 5) 0 * correction j (k + 3)  ⊢ odd (k + 3 + 1) * (-1) ^ k * a * entry (j + 5) (k + 4) = common (k + 3) * H (k + 3) 0 3 * FA (j + 5) 0 * correction j (k + 3) -/ linear_combination f

end Numerics
end

/-! ## The trial function -/

noncomputable section
namespace Numerics
open Atom Finset
open scoped ContDiff

def poly (u y : ℝ) : ℝ := ∑ i ∈ range n, ∑ l ∈ range m, coef i l * (Q i u * Q l y)
def trial (q : ℝ × ℝ) : ℝ := Real.exp (beta * q.1) * poly (b / (q.1 + a)) q.2

lemma coef_zero (i l) (e : n ≤ i ∨ m ≤ l) : coef i l = 0 := if_neg (by omega)
attribute [local irreducible] coef P

lemma scale_pos (j) : 0 < scale j := by unfold scale odd; /-> ⊢ 0 < ↑(2 * (j - 2) + 1) * ↑(2 * (j - 1) + 1) * ↑(2 * j + 1) * ↑(2 * (j + 1) + 1) * ↑(2 * (j + 2) + 1) * ↑(2 * (j + 3) + 1) -/ positivity
lemma extra_pos (j) : 0 < extra j := by unfold extra odd; /-> ⊢ 0 < ↑(2 * (j - 4) + 1) * ↑(2 * (j - 3) + 1) * ↑(2 * (j + 4) + 1) * ↑(2 * (j + 5) + 1) -/ positivity
lemma dd_pos : 0 < dd := by unfold dd; norm_num
lemma height_eq : height = dn / dd := by unfold height dn dd; /-> ⊢ 3.5 = 7 / 2 -/ norm_num

def cell (h w : ℕ) (F : ℕ → ℕ → ℝ) (h' w' : ℕ) (G : ℕ → ℕ → ℝ) (j k : ℕ) : ℝ :=
  ∑ o' ∈ range w', G k o' * ∑ o ∈ range w, F j o * coef (j + o - h) (k + o' - h')

/-- The coefficients of the residual. -/
def resid (j k : ℕ) : ℝ := (cell 5 11 FA 1 3 G1 j k + extra j * (cell 3 7 (FM · 1) 2 5 GK j k + cell 3 7 (FM · 2) 0 1 G0 j k
  + cell 3 7 (FM · 0) 2 5 G2 j k + P * (cell 3 7 (FM · 3) 1 3 G1 j k + cell 3 7 (FM · 1) 3 7 G3 j k))) / scale k / (scale j * extra j)

lemma row_eq (a0 : 0 < a) (gj : ∀ j < n, solved (j + 5) = 0 ∨ GoodJ j) (gk : ∀ k < m, k < 3 ∨ GoodK k) (e : ℕ) (he : e ∈ range (n + 5)) :
    row e = ∑ k ∈ range (m + 3), |resid e k| * (k + 1) := by
  trans (∑ k ∈ range (m + 3), |entry e k| * size k) / (scale e * extra e)
  --> ⊢ row e = (∑ k ∈ range (m + 3), |entry e k| * size k) / (scale e * extra e)
  · rw [row]; refine congrArg (· / _) ?_; split
    --> h✝ : e < 5 ∨ solved e = 0  ⊢ fullRow e = ∑ k ∈ range (m + 3), |entry e k| * size k
    · simp only [fullRow, entry, show ∀ o, e + (o + 2) - 5 = e + o - 3 by omega]
    --> h✝ : ¬(e < 5 ∨ solved e = 0)  ⊢ solvedRow (e - 5) = ∑ k ∈ range (m + 3), |entry e k| * size k
    obtain ⟨j, rfl⟩ : ∃ j, e = j + 5 := ⟨e - 5, by omega⟩
    --> ⊢ solvedRow (j + 5 - 5) = ∑ k ∈ range (m + 3), |entry (j + 5) k| * size k
    have g := (gj j (by simpa using he)).resolve_left (by omega)
    --> g : GoodJ j
    rw [Nat.add_sub_cancel, solvedRow]
    --> ⊢ ∑ k ∈ range (m + 3), |if extent j + 3 ≤ k then 0 else if 4 ≤ k ∧ k + 3 < extent (j + 10) then FA (j + 5) 0 * (gain (k - 1) * correction j (k - 1)) else entry (j + 5) k| * size k = …
    refine sum_congr rfl fun k _ => congrArg (· * _) ?_
    --> k : ℕ;  x✝ : k ∈ range (m + 3)  ⊢ … = |entry (j + 5) k|
    split_ifs with out ins
    --> out : extent j + 3 ≤ k  ⊢ |0| = |entry (j + 5) k|
    · rw [entry_outside g out]
    --> out : ¬extent j + 3 ≤ k;  ins : 4 ≤ k ∧ k + 3 < extent (j + 10)
    --> ⊢ |FA (j + 5) 0 * (gain (k - 1) * correction j (k - 1))| = |entry (j + 5) k|
    · obtain ⟨k, rfl⟩ := Nat.exists_eq_add_of_le' ins.1
      --> x✝ : k + 4 ∈ range (m + 3);  out : ¬extent j + 3 ≤ k + 4
      --> ins : 4 ≤ k + 4 ∧ k + 4 + 3 < extent (j + 10)
      --> ⊢ |FA (j + 5) 0 * (gain (k + 4 - 1) * correction j (k + 4 - 1))| = |entry (j + 5) (k + 4)|
      have := g.2.2.2.1; have := (g.2.2.2.2.2.2.2.1 10 (by omega)).2.2
      --> this✝ : extent j ≤ m;  this : extent (j + 10) ≤ extent j
      rw [show k + 4 - 1 = k + 3 from rfl, ← entry_inside a0 g ((gk (k + 3) (by omega)).resolve_left (by omega)) ins.2]
      --> ⊢ |(-1) ^ k * entry (j + 5) (k + 4)| = |entry (j + 5) (k + 4)|
      simp
    --> out : ¬extent j + 3 ≤ k;  ins : ¬(4 ≤ k ∧ k + 3 < extent (j + 10))
    --> ⊢ |entry (j + 5) k| = |entry (j + 5) k|
    · rfl
  --> ⊢ (∑ k ∈ range (m + 3), |entry e k| * size k) / (scale e * extra e) = …
  · rw [sum_div]
    --> ⊢ ∑ i ∈ range (m + 3), |entry e i| * size i / (scale e * extra e) = ∑ k ∈ range (m + 3), |resid e k| * (↑k + 1)
    refine sum_congr rfl fun k _ => ?_
    --> k : ℕ;  x✝ : k ∈ range (m + 3)  ⊢ |entry e k| * size k / (scale e * extra e) = |resid e k| * (↑k + 1)
    rw [show resid e k = entry e k / scale k / (scale e * extra e) by simp only [resid, cell, entry], abs_div, abs_div,
      abs_of_pos (scale_pos k), abs_of_pos (mul_pos (scale_pos _) (extra_pos _)), size]
    --> ⊢ |entry e k| * ((↑k + 1) / scale k + big 8 - big 8) / (scale e * extra e) = |entry e k| / scale k / (scale e * extra e) * (↑k + 1)
    ring

lemma op_trial (a0 : 0 < a) {x : ℝ} (x0 : 0 < x) (y : ℝ) : op height P trial x y =
    Real.exp (beta * x) / (b * dd * x * (b / (x + a)) ^ 3) *
      ∑ j ∈ range (n + 5), ∑ k ∈ range (m + 3), resid j k * (Q j (b / (x + a)) * Q k y) := by
  have b0 : 0 < b := by unfold b; /-> ⊢ 0 < a + 1 -/ positivity
  have d0 := dd_pos
  --> d0 : 0 < dd
  have ju := ((Jet.var x).add (Jet.const a x)).comp (Jet.recip b (by positivity))
  --> ju : Jet (fun t => b / (t + a)) x (-b / (x + a) ^ 2 * (1 + 0)) (2 * b / (x + a) ^ 3 * (1 + 0) ^ 2 + -b / (x + a) ^ 2 * (0 + 0))
  have jx := (((Jet.const beta x).mul (Jet.var x)).comp (Jet.exp _)).mul (Jet.sum n fun i => Jet.sum m fun l =>
    (Jet.const (coef i l) x).mul ((ju.comp (Q_jet i _)).mul (Jet.const (Q l y) x)))
  have jy := (Jet.const (Real.exp (beta * x)) y).mul (Jet.sum n fun i => Jet.sum m fun l =>
    (Jet.const (coef i l) y).mul ((Jet.const (Q i (b / (x + a))) y).mul (Q_jet l y)))
  rw [op_eq (v := trial) jx jy]
  clear ju jx jy
  simp only [trial, poly]
  have hx : x = b / (b / (x + a)) - a := by field_simp; /-> ⊢ x = x + a - a -/ ring
  have u0 : 0 < b / (x + a) := by positivity
  generalize b / (x + a) = u at hx u0 ⊢
  --> u : ℝ;  hx : x = b / u - a;  u0 : 0 < u  ⊢ (long)
  have p := scale_pos
  --> p : ∀ (j : ℕ), 0 < scale j  ⊢ (long)
  have q := fun j => mul_pos (scale_pos j) (extra_pos j)
  --> q : ∀ (j : ℕ), 0 < scale j * extra j  ⊢ (long)
  have fA : Band 5 11 _ u FA _ := band (fun j i => radial (scale j * extra j) j i) fun i =>
    ((((((((rNNX q u i 5 3).add (rNX q u i 5 4)).mul (i * (i + 2))).congr
      (w := ((b - a * u) ^ 2 * u ^ 3 + (b - a * u) * u ^ 4) * -(u * (1 - u) * deriv (deriv (Q i)) u + (2 - 3 * u) * deriv (Q i) u))
      (by rw [← Q_ode]; ring)).add ((rMND q u i 5 2).mul 2)).add ((rND q u i 5 3).mul (a - 1))).add
      (((rMND q u i 5 1).sub (rNNX q u i 5 1)).mul (2 * b * beta))).sub (((rNNN q u i 5).sub (rNX q u i 5 2)).mul (b * beta ^ 2))).mul dd
  have f0 : Band 3 7 _ u (FM · 0) _ := band (fun j i => X 3 (scale j) j i) fun i => rX p u i 3 3
  --> f0 : Band 3 7 scale u (fun x => FM x 0) fun i => u ^ 3 * Q i u  ⊢ (long)
  have f1 : Band 3 7 _ u (FM · 1) _ := band (fun j i => NX 2 (scale j) j i) fun i => rNX p u i 3 2
  --> f1 : Band 3 7 scale u (fun x => FM x 1) fun i => (b - a * u) * u ^ 2 * Q i u  ⊢ (long)
  have f2 : Band 3 7 _ u (FM · 2) _ := band (fun j i => NNX 1 (scale j) j i) fun i => rNNX p u i 3 1
  --> f2 : Band 3 7 scale u (fun x => FM x 2) fun i => (b - a * u) ^ 2 * u ^ 1 * Q i u  ⊢ (long)
  have f3 : Band 3 7 _ u (FM · 3) _ := band (fun j i => b * dd * NNN (scale j) j i) fun i => (rNNN p u i 3).mul (b * dd)
  --> f3 : Band 3 7 scale u (fun x => FM x 3) fun i => b * dd * ((b - a * u) ^ 3 * Q i u)  ⊢ (long)
  have g0 : Band 0 1 _ y G0 _ := band (fun j i => -b * dn / 2 * X 0 (scale j) j i) fun i => (rX p y i 0 0).mul (-b * dn / 2)
  --> g0 : Band 0 1 scale y G0 fun i => -b * dn / 2 * (y ^ 0 * Q i y)  ⊢ (long)
  have g1 : Band 1 3 _ y G1 _ := band (fun j i => X 1 (scale j) j i) fun i => rX p y i 1 1
  --> g1 : Band 1 3 scale y G1 fun i => y ^ 1 * Q i y  ⊢ (long)
  have g2 : Band 2 5 _ y G2 _ := band (fun j i => b * dn / 2 * X 2 (scale j) j i) fun i => (rX p y i 2 2).mul (b * dn / 2)
  --> g2 : Band 2 5 scale y G2 fun i => b * dn / 2 * (y ^ 2 * Q i y)  ⊢ (long)
  have g3 : Band 3 7 _ y G3 _ := band (fun j i => -b * dd * X 3 (scale j) j i) fun i => (rX p y i 3 3).mul (-b * dd)
  --> g3 : Band 3 7 scale y G3 fun i => -b * dd * (y ^ 3 * Q i y)  ⊢ (long)
  have gK : Band 2 5 _ y GK _ := band (fun j i => angular (scale j) j i) fun i =>
    ((((((((rX p y i 2 0).add (rX p y i 2 1)).mul (i * (i + 2))).congr
      (w := (1 + y) * -(y * (1 - y) * deriv (deriv (Q i)) y + (2 - 3 * y) * deriv (Q i) y)) (by rw [← Q_ode]; ring)).sub
      (rD p y i 2 0)).add ((rX p y i 2 1).mul 2)).mul dd).sub ((rX p y i 2 2).mul (4 * dn))).mul b
  --> gK : Band 2 5 scale y GK fun i => b * (dd * ((1 + y) * -(y * (1 - y) * deriv (deriv (Q i)) y + (2 - 3 * y) * deriv (Q i) y) - y ^ 0 * (y * (1 - y) * deriv (Q i) y) + 2 * (y ^ 1 * Q i y)) - 4 * dn * (y ^ 2 * Q i y))
  --> ⊢ (long)
  generalize le : n + 5 = B
  --> B : ℕ;  le : n + 5 = B  ⊢ (long)
  let S h w F h' w' G (s : ℕ → ℝ) := ∑ j ∈ range B, ∑ k ∈ range (m + 3), cell h w F h' w' G j k * (Q j u / s j * (Q k y / scale k))
  have : ∑ j ∈ range B, ∑ k ∈ range (m + 3), resid j k * (Q j u * Q k y) = S 5 11 FA 1 3 G1 (fun j => scale j * extra j)
      + S 3 7 (FM · 1) 2 5 GK scale + S 3 7 (FM · 2) 0 1 G0 scale + S 3 7 (FM · 0) 2 5 G2 scale
      + P * (S 3 7 (FM · 3) 1 3 G1 scale + S 3 7 (FM · 1) 3 7 G3 scale) := by
    simp only [S, ← sum_add_distrib, mul_sum]
    refine sum_congr rfl fun j _ => sum_congr rfl fun k _ => ?_
    --> j : ℕ;  x✝¹ : j ∈ range B;  k : ℕ;  x✝ : k ∈ range (m + 3)  ⊢ (long)
    have := extra_pos j; have := p j; have := p k
    --> this✝¹ : 0 < extra j;  this✝ : 0 < scale j;  this : 0 < scale k  ⊢ (long)
    rw [resid]; field_simp; ring
  rw [this]; simp only [S, cell]
  rw [← fA.two g1 coef_zero B (m + 3), ← f1.two gK coef_zero B (m + 3), ← f2.two g0 coef_zero B (m + 3),
    ← f0.two g2 coef_zero B (m + 3), ← f3.two g1 coef_zero B (m + 3), ← f1.two g3 coef_zero B (m + 3)]
  clear this S fA f0 f1 f2 f3 g0 g1 g2 g3 gK
  simp only [mul_sum, ← sum_add_distrib, ← sum_sub_distrib]
  refine sum_congr rfl fun i _ => sum_congr rfl fun l _ => ?_
  --> i : ℕ;  x✝¹ : i ∈ range n;  l : ℕ;  x✝ : l ∈ range m  ⊢ (long)
  have ha : a = b - 1 := by simp [b]
  rw [height_eq, show x + a = b / u by linarith]
  generalize Real.exp (beta * x) = g
  --> g : ℝ  ⊢ (long)
  field_simp
  rw [hx, ha]; field_simp; ring

lemma u_range (a0 : 0 < a) {x : ℝ} (x1 : 1 ≤ x) : 0 < b / (x + a) ∧ b / (x + a) ≤ 1 := by
  unfold b; /-> ⊢ 0 < (a + 1) / (x + a) ∧ (a + 1) / (x + a) ≤ 1 -/ exact ⟨by positivity, (div_le_one (by positivity)).2 (by linarith)⟩

lemma abs_sum2 {f g : ℕ → ℕ → ℝ} (h : ∀ j k, |f j k| ≤ g j k) (s t : Finset ℕ) :
    |∑ j ∈ s, ∑ k ∈ t, f j k| ≤ ∑ j ∈ s, ∑ k ∈ t, g j k :=
  (abs_sum_le_sum_abs _ _).trans (sum_le_sum fun j _ => (abs_sum_le_sum_abs _ _).trans (sum_le_sum fun k _ => h j k))

lemma op_le (a0 : 0 < a) (θ0 : 0 < theta) (r0 : 0 ≤ residual)
    (rows : ∀ e ∈ range (n + 5), row e = ∑ k ∈ range (m + 3), |resid e k| * (k + 1)) (x y : ℝ) (x1 : 1 ≤ x) (y0 : 0 ≤ y) (y1 : y ≤ 1) :
    |op height P trial x y| ≤ Real.exp (beta * x) * Real.exp (theta * x) * x ^ 2 * error := by
  have b0 : 0 < b := by unfold b; positivity
  have d0 := dd_pos; have x0 : 0 < x := by linarith
  --> d0 : 0 < dd
  obtain ⟨u0, u1⟩ := u_range a0 x1
  --> u0 : 0 < b / (x + a);  u1 : b / (x + a) ≤ 1
  have e1 : (x + a) / b ≤ x := by rw [div_le_iff₀ b0, b]; /-> ⊢ x + a ≤ x * (a + 1) -/ nlinarith
  have e2 : (x + a) / b ≤ Real.exp (theta * x) * (1 + 1 / (theta * b)) :=
    calc _ ≤ (x + b) / b + (theta * x + 1 / (theta * b)) := le_add_of_le_of_nonneg (by gcongr; simp [b]) (by positivity)
      _ = (theta * x + 1) * (1 + 1 / (theta * b)) := by field_simp; /-> ⊢ (x + b) * theta + (x * b * theta ^ 2 + 1) = (x * theta + 1) * (b * theta + 1) -/ ring
      _ ≤ _ := by gcongr; /-> ⊢ theta * x + 1 ≤ Real.exp (theta * x) -/ exact Real.add_one_le_exp _
  have := abs_sum2 (f := fun j k => resid j k * (Q j (b / (x + a)) * Q k y)) (g := fun j k => |resid j k| * (k + 1) * ((x + a) / b))
    (fun j k => by
      --> j k : ℕ  ⊢ |resid j k * (Q j (b / (x + a)) * Q k y)| ≤ |resid j k| * (↑k + 1) * ((x + a) / b)
      rw [abs_mul, abs_mul, mul_assoc, mul_comm |Q j _|, ← one_div_div b]; gcongr
      --> ⊢ |Q k y| ≤ ↑k + 1
      exacts [Q_le y0 y1 k, Q_le_inv u0 u1 j]) (range (n + 5)) (range (m + 3))
  --> this : |∑ j ∈ range (n + 5), ∑ k ∈ range (m + 3), resid j k * (Q j (b / (x + a)) * Q k y)| ≤ ∑ j ∈ range (n + 5), ∑ k ∈ range (m + 3), |resid j k| * (↑k + 1) * ((x + a) / b)
  simp only [← sum_mul] at this
  --> this : … ≤ (∑ i ∈ range (n + 5), ∑ i_1 ∈ range (m + 3), |resid i i_1| * (↑i_1 + 1)) * ((x + a) / b)
  rw [← sum_congr rfl rows] at this
  --> this : … ≤ (range (n + 5)).sum row * ((x + a) / b)
  rw [op_trial a0 x0, abs_mul, abs_of_pos (by positivity)]
  --> ⊢ Real.exp (beta * x) / (b * dd * x * (b / (x + a)) ^ 3) * |∑ j ∈ range (n + 5), ∑ k ∈ range (m + 3), resid j k * (Q j (b / (x + a)) * Q k y)| ≤ …
  calc _ ≤ _ := mul_le_mul_of_nonneg_left this (by positivity)
    _ = Real.exp (beta * x) * ((x + a) / b) * (((x + a) / b) ^ 3 / x) * residual := by rw [residual]; /-> ⊢ … = … * ((∑ e ∈ range (n + 5), row e) / (b * dd)) -/ field_simp
    _ ≤ Real.exp (beta * x) * (Real.exp (theta * x) * (1 + 1 / (theta * b))) * (x ^ 3 / x) * residual := by gcongr
    _ = _ := by rw [error]; /-> ⊢ … = … * (residual * (1 + 1 / (theta * b))) -/ field_simp

lemma term_le {u y : ℝ} (u0 : 0 ≤ u) (u1 : u ≤ 1) (y0 : 0 ≤ y) (y1 : y ≤ 1) (j k : ℕ) :
    |coef j k * (Q j u * Q k y)| ≤ |coef j k| * ((j + 1) * (k + 1) : ℕ) := by
  rw [abs_mul, abs_mul]; push_cast; gcongr
  --> ⊢ |Q j u| ≤ ↑j + 1
  exacts [Q_le u0 u1 j, Q_le y0 y1 k]

lemma bernstein_ge (w : ℕ) {x z : ℝ} {g : ℕ → ℝ} (x0 : left w ≤ x) (x1 : x ≤ 1) (c : cut w ≤ degree w)
    (h : ∀ p < degree w + 1, z * bernstein w 0 p ≤ ∑ j ∈ range (cut w), g j * bernstein w j p) :
    z ≤ ∑ j ∈ range (cut w), g j * Q j x := by
  obtain ⟨e, e0, he⟩ := bernstein_eq w x0 x1
  --> e : ℕ → ℝ;  e0 : ∀ (p : ℕ), 0 ≤ e p
  --> he : ∀ i ≤ degree w, Q i x = ∑ p ∈ range (degree w + 1), bernstein w i p * e p
  rw [show z = z * Q 0 x by simp [Q_zero], he 0 (by omega),
    sum_congr rfl fun j (hj : j ∈ range (cut w)) => congrArg (g j * ·) (he j (by simp at hj; /-> j : ℕ;  hj : j < cut w  ⊢ j ≤ degree w -/ omega))]
  --> ⊢ z * ∑ p ∈ range (degree w + 1), bernstein w 0 p * e p ≤ ∑ j ∈ range (cut w), g j * ∑ p ∈ range (degree w + 1), bernstein w j p * e p
  simp only [mul_sum, ← mul_assoc]
  --> ⊢ ∑ x ∈ range (degree w + 1), z * bernstein w 0 x * e x ≤ ∑ x ∈ range (cut w), ∑ x_1 ∈ range (degree w + 1), g x * bernstein w x x_1 * e x_1
  rw [sum_comm]
  --> ⊢ … ≤ ∑ y ∈ range (degree w + 1), ∑ x ∈ range (cut w), g x * bernstein w x y * e y
  exact sum_le_sum fun p hp => by rw [← sum_mul]; /-> p : ℕ;  hp : p ∈ range (degree w + 1)  ⊢ z * bernstein w 0 p * e p ≤ (∑ i ∈ range (cut w), g i * bernstein w i p) * e p -/ exact mul_le_mul_of_nonneg_right (h p (mem_range.1 hp)) (e0 p)

lemma poly_ge (c : cut 0 ≤ n ∧ cut 1 ≤ m ∧ cut 0 ≤ degree 0 ∧ cut 1 ≤ degree 1) {z : ℝ}
    (h : ∀ p < degree 0 + 1, ∀ q < degree 1 + 1,
      (z + tail) * bernstein 1 0 q * bernstein 0 0 p < ∑ j ∈ range (cut 0), half j q * bernstein 0 j p)
    {u y : ℝ} (u0 : 0 ≤ u) (ul : left 0 ≤ u) (u1 : u ≤ 1) (y0 : 0 ≤ y) (y1 : y ≤ 1) : z ≤ poly u y := by
  have main : z + tail ≤ ∑ k ∈ range (cut 1), (∑ j ∈ range (cut 0), coef j k * Q j u) * Q k y :=
    bernstein_ge 1 (by simpa [left]) y1 c.2.2.2 fun q hq =>
      (bernstein_ge 0 ul u1 c.2.2.1 fun p hp => (h p hp q hq).le).trans_eq (by
        --> q : ℕ;  hq : q < degree 1 + 1
        --> ⊢ ∑ j ∈ range (cut 0), half j q * Q j u = ∑ j ∈ range (cut 1), (∑ j_1 ∈ range (cut 0), coef j_1 j * Q j_1 u) * bernstein 1 j q
        simp only [half, sum_mul]; rw [sum_comm]; /-> ⊢ ∑ y ∈ range (cut 1), ∑ x ∈ range (cut 0), coef x y * bernstein 1 y q * Q x u = ∑ x ∈ range (cut 1), ∑ i ∈ range (cut 0), coef i x * Q i u * bernstein 1 x q -/ simp only [mul_right_comm])
  have rest := abs_sum2 (f := fun j k => if j < cut 0 ∧ k < cut 1 then 0 else coef j k * (Q j u * Q k y))
    (g := fun j k => if j < cut 0 ∧ k < cut 1 then 0 else |coef j k| * ((j + 1) * (k + 1) : ℕ))
    (fun j k => by split; exacts [by simp, term_le u0 u1 y0 y1 j k]) (range n) (range m)
  --> rest : |∑ j ∈ range n, ∑ k ∈ range m, if j < cut 0 ∧ k < cut 1 then 0 else coef j k * (Q j u * Q k y)| ≤ ∑ j ∈ range n, ∑ k ∈ range m, if j < cut 0 ∧ k < cut 1 then 0 else |coef j k| * ↑((j + 1) * (k + 1))
  have part : ∀ (f : ℕ → ℝ) (i N : ℕ), i ≤ N → ∑ j ∈ range i, f j = ∑ j ∈ range N, if j < i then f j else 0 := fun f i N e => by
    --> f : ℕ → ℝ;  i N : ℕ;  e : i ≤ N  ⊢ ∑ j ∈ range i, f j = ∑ j ∈ range N, if j < i then f j else 0
    rw [← sum_filter]; congr 1; ext j; simp; /-> j : ℕ  ⊢ j < i → j < N -/ omega
  have : poly u y = ∑ k ∈ range (cut 1), (∑ j ∈ range (cut 0), coef j k * Q j u) * Q k y
      + ∑ j ∈ range n, ∑ k ∈ range m, if j < cut 0 ∧ k < cut 1 then 0 else coef j k * (Q j u * Q k y) := by
    simp only [sum_mul]; rw [sum_comm, part _ _ _ c.1, ← sum_add_distrib]
    --> ⊢ poly u y = ∑ x ∈ range n, ((if x < cut 0 then ∑ x_1 ∈ range (cut 1), coef x x_1 * Q x u * Q x_1 y else 0) + ∑ k ∈ range m, if x < cut 0 ∧ k < cut 1 then 0 else coef x k * (Q x u * Q k y))
    refine sum_congr rfl fun j _ => ?_
    --> j : ℕ;  x✝ : j ∈ range n
    --> ⊢ ∑ l ∈ range m, coef j l * (Q j u * Q l y) = (if j < cut 0 then ∑ x ∈ range (cut 1), coef j x * Q j u * Q x y else 0) + ∑ k ∈ range m, if j < cut 0 ∧ k < cut 1 then 0 else coef j k * (Q j u * Q k y)
    by_cases e : j < cut 0
    --> e : j < cut 0
    · rw [if_pos e, part _ _ _ c.2.1, ← sum_add_distrib]
      --> ⊢ … = ∑ x ∈ range m, ((if x < cut 1 then coef j x * Q j u * Q x y else 0) + if j < cut 0 ∧ x < cut 1 then 0 else coef j x * (Q j u * Q x y))
      exact sum_congr rfl fun k _ => by by_cases f : k < cut 1 <;> simp [e, f, mul_assoc]
    --> e : ¬j < cut 0
    · simp [e]
  rw [tail] at main
  --> main : (z + ∑ j ∈ range n, ∑ k ∈ range m, if j < cut 0 ∧ k < cut 1 then 0 else |coef j k| * ↑((j + 1) * (k + 1))) ≤ …
  linarith [(abs_le.1 rest).1]

end Numerics
end

open Atom Numerics in
theorem main : Facts → Claim (-0.00426444179322457355692449395407144591622303446293173091931016157366815098654399747663006034835525933342953952232267779865580889191470052168690910724917161377346250144732148032415651108884163340378651908841364430598329866672122194306196921449900353312422048723347411942698234436820680479665869912969265584283076756626537043181525065225912826657088494175371806147449774258877080657846944203354126624773602271783463606798186065570515868824151002689888700113129487188067976946322639554585271848859701183989276520695052344953708411594730467898375869609447234463801505144542668398673472647531053057663694310343719645289374510675430940477318035676441720174940917176547936168092463045536912714379394271948920673090849960440876752836947846132119160719989559210619929433562244738550382317552383162759104135848970613137342976256692067935822735925831868689974897960648900883665422991061626974865234260070454495138928038433284215645268241953416326372522431922462123056559491369058658302313151721446771813870745026986433724953574892958405579209540913408201940318645758706660171340474528454711605224215274973306135190155285581181464994826873668090610886943382213582755764987077105729110615853729161162854437693193673513182925782101602028714871241037713415862418296174529271266984230348924493888404241331902551864771085490313124210220369541205923033450970878773767343847632828828305450935817785773680295114255284737541688352153775644935296975596846147959669963021086343638043793252094189425167644487529117697080707544852975815278759425521305986782975324664172052890596381139363456001277711650002680523553619663058915403264773385846932150126313937423470665806677498219392674158672883174911976604245642508045281872011205615005261212441341163044724401746701254394591741036868621757647617783838274615941018928522277275207918144574806244092925855218903184738966453270246564151953977610371852438136616682631334000244335656806174854250023698401460858072106562835538586781121951771936685178700657333184798311317954283041953776420188583596999860303170083098893071841821768349100957374121170653860756943721060019954723610405965056889) ∧ ¬Claim (-0.00426444179322457355692449395407144591622303446293173091931016157366815098654399747663006034835525933342953952232267779865580889191470052168690910724917161377346250144732148032415651108884163340378651908841364430598329866672122194306196921449900353312422048723347411942698234436820680479665869912969265584283076756626537043181525065225912826657088494175371806147449774258877080657846944203354126624773602271783463606798186065570515868824151002689888700113129487188067976946322639554585271848859701183989276520695052344953708411594730467898375869609447234463801505144542668398673472647531053057663694310343719645289374510675430940477318035676441720174940917176547936168092463045536912714379394271948920673090849960440876752836947846132119160719989559210619929433562244738550382317552383162759104135848970613137342976256692067935822735925831868689974897960648900883665422991061626974865234260070454495138928038433284215645268241953416326372522431922462123056559491369058658302313151721446771813870745026986433724953574892958405579209540913408201940318645758706660171340474528454711605224215274973306135190155285581181464994826873668090610886943382213582755764987077105729110615853729161162854437693193673513182925782101602028714871241037713415862418296174529271266984230348924493888404241331902551864771085490313124210220369541205923033450970878773767343847632828828305450935817785773680295114255284737541688352153775644935296975596846147959669963021086343638043793252094189425167644487529117697080707544852975815278759425521305986782975324664172052890596381139363456001277711650002680523553619663058915403264773385846932150126313937423470665806677498219392674158672883174911976604245642508045281872011205615005261212441341163044724401746701254394591741036868621757647617783838274615941018928522277275207918144574806244092925855218903184738966453270246564151953977610371852438136616682631334000244335656806174854250023698401460858072106562835538586781121951771936685178700657333184798311317954283041953776420188583596999860303170083098893071841821768349100957374121170653860756943721060019954723610405909277433) := by
  rintro ⟨gj, gk, ⟨a0, β0, θ0, A0, X1⟩, c, pos, ⟨μ0, s0, far⟩, ⟨r0, t0, δ0, hε⟩, hδ, le, lt, -⟩
  --> gk : ∀ k < m, k < 3 ∨ H k 0 3 ≠ 0 ∧ H k 4 3 = 0 ∧ (∀ l < 9, (l = 3 ∨ H k 0 l = 0) ∧ (2 ≤ l ∧ l < 5 ∨ H k 1 l = 0) ∧ (1 ≤ l ∧ l < 6 ∨ H k 3 l = 0)) ∧ ∀ t < 2, (t = k % 8 / 4 ∧ ¬(k + 1) % 8 < 2 ∨ H k 4 (2 + 2 * t) = 0) ∧ (t = k % 8 / 4 ∧ ¬(k + 2) % 8 < 4 ∨ H k 2 (1 + 4 * t) = 0 ∧ H k 4 (1 + 4 * t) = 0) ∧ (t = k % 8 / 4 ∧ ¬(k + 3) % 8 < 6 ∨ H k 2 (6 * t) = 0 ∧ H k 4 (6 * t) = 0)
  --> a0 : 0 < a;  β0 : 0 ≤ beta;  θ0 : 0 < theta;  A0 : 0 < A;  X1 : 1.25 ≤ core
  --> c : cut 0 ≤ n ∧ cut 1 ≤ m ∧ cut 0 ≤ degree 0 ∧ cut 1 ≤ degree 1
  --> pos : ∀ p < degree 0 + 1, ∀ q < degree 1 + 1, (minimum + tail) * Numerics.bernstein 1 0 q * Numerics.bernstein 0 0 p < ∑ j ∈ Finset.range (cut 0), half j q * Numerics.bernstein 0 j p
  --> μ0 : 0 ≤ mu;  s0 : 0 ≤ steepness
  --> far : 16 * lam + 2 ≤ mu * (core ^ 2 - 1) + 2 * steepness * (2 * core - 3 / core) + (12 - 12 / core ^ 2)
  --> r0 : 0 ≤ Numerics.residual;  t0 : 0 < weight;  δ0 : 0 < delta
  --> hε : error < weight * nu * (theta * Real.exp 1) ^ 4
  --> hδ : weight * (Real.exp (5 * theta * core + N) * (lam * (A + 1))) * (shortfall + delta) < delta * minimum
  have b0 : 0 < b := by unfold b; positivity
  have hd : height = d := height_eq
  refine enclose (v := trial) (l := lam) (N := N) (γ := gamma) (P := P) (ε := error) (fun q p => ?_) (by rw [hd, lam]; ring) A0 β0
    θ0 rfl rfl (min_le_left _ _) (min_le_right _ _)
    X1 μ0 s0 far (by unfold error; positivity) t0 δ0 hε hδ (op_le a0 θ0 r0 (row_eq a0 gj gk)) (fun x y x1 y0 y1 xX => ?_)
    ⟨∑ j ∈ Finset.range n, ∑ k ∈ Finset.range m, |coef j k| * ((j + 1) * (k + 1) : ℕ), fun x y x1 y0 y1 => ?_⟩
    (by rw [energy, hd]; exact le) (by rw [energy, hd]; exact lt) <;> clear le lt
  --> q : ℝ × ℝ;  p : 0 < q.1  ⊢ ContDiffAt ℝ (↑⊤) trial q
  · have : q.1 + a ≠ 0 := by positivity
    unfold trial poly; /-> ⊢ ContDiffAt ℝ (↑⊤) (fun q => Real.exp (beta * q.1) * ∑ i ∈ Finset.range n, ∑ l ∈ Finset.range m, coef i l * (Q i (b / (q.1 + a)) * Q l q.2)) q -/ fun_prop (disch := assumption)
  --> x y : ℝ;  x1 : 1 ≤ x;  y0 : 0 ≤ y;  y1 : y ≤ 1;  xX : x ≤ core
  --> ⊢ Real.exp (beta * x) * minimum ≤ trial (x, y)
  · obtain ⟨u0, u1⟩ := u_range a0 x1
    --> u0 : 0 < b / (x + a);  u1 : b / (x + a) ≤ 1
    exact mul_le_mul_of_nonneg_left (poly_ge c pos u0.le (by rw [left, if_pos rfl]; gcongr) u1 y0 y1) (Real.exp_pos _).le
  --> x y : ℝ;  x1 : 1 ≤ x;  y0 : 0 ≤ y;  y1 : y ≤ 1
  --> ⊢ |trial (x, y)| ≤ Real.exp (beta * x) * ∑ j ∈ Finset.range n, ∑ k ∈ Finset.range m, |coef j k| * ↑((j + 1) * (k + 1))
  · obtain ⟨u0, u1⟩ := u_range a0 x1
    --> u0 : 0 < b / (x + a);  u1 : b / (x + a) ≤ 1
    rw [trial, abs_mul, Real.abs_exp]
    --> ⊢ Real.exp (beta * (x, y).1) * |poly (b / ((x, y).1 + a)) (x, y).2| ≤ …
    exact mul_le_mul_of_nonneg_left (abs_sum2 (term_le u0.le u1 y0 y1) _ _) (Real.exp_pos _).le
```
